# Tunnelling in a double well coupled to a vibration: bounds proved in Lean

## Problem

I want a rigorous lower bound on the tunnelling splitting of a double well that is coupled to a vibration. This is a standard model of proton transfer in molecules such as malonaldehyde, in which a proton tunnels between two oxygen atoms while the distance between them vibrates. In dimensionless units, the Hamiltonian is H = −(ħ²/2)(∂²/∂x² + ∂²/∂y²) + (x² − 1)²/8 + (ωy + c(x² − 1))²/2, with ħ = 0.1, ω = 0.5 and c = 0.8. The splitting is the energy of the lowest state that is odd in x, less that of the ground state. The known value, from my own diagonalisations in an oscillator basis and on a grid, is 0.0007119946100.

## Result

The exact value is 0.000711994610032938478734264331477438415784797639704753376233461467511482134105… The proved lower and upper bounds agree to 6431 decimal places. The bounds differ by 1.5e-6429 of the upper one. The known value quoted above is only approximate.

## The claim in Lean 4

```lean
import Mathlib

open MeasureTheory

abbrev Space := EuclideanSpace ℝ (Fin 2)

/-- Planck's constant, in units in which the mass is 1 and the barrier's height is 1/8. -/
noncomputable def hbar : ℝ := 0.1

/-- The frequency of the vibration. -/
noncomputable def frequency : ℝ := 0.5

/-- How strongly the vibration is coupled to the double well. -/
noncomputable def coupling : ℝ := 0.8

/-- The square of the gradient of `ψ` at `x`. -/
noncomputable def gradSq (ψ : Space → ℝ) (x : Space) : ℝ :=
  ∑ k, fderiv ℝ ψ x (EuclideanSpace.single k 1) ^ 2

/-- A double well along `x 0`, coupled to a harmonic vibration along `x 1`. -/
noncomputable def potential (x : Space) : ℝ :=
  (x 0 ^ 2 - 1) ^ 2 / 8 + (frequency * x 1 + coupling * (x 0 ^ 2 - 1)) ^ 2 / 2

/-- `ψ` is a normalised state. -/
def IsState (ψ : Space → ℝ) : Prop :=
  ContDiff ℝ (⊤ : ℕ∞) ψ ∧ HasCompactSupport ψ ∧ ∫ x, ψ x ^ 2 = 1

noncomputable def energy (ψ : Space → ℝ) : ℝ :=
  ∫ x, (hbar ^ 2 / 2 * gradSq ψ x + potential x * ψ x ^ 2)

/-- Every state that changes sign when the wells are swapped lies at least `bound` above some
other state. -/
def Claim (bound : ℝ) : Prop :=
  ∀ ψ, IsState ψ → (∀ x : Space, ψ !₂[-x 0, x 1] = -ψ x) →
    ∃ φ, IsState φ ∧ energy φ + bound ≤ energy ψ
```

## Numerical facts

These assertions were checked in ball arithmetic. The proof assumes them, as the proposition `Facts` about exact real numbers, with their definitions in the namespace `Numerics`. A body of `...` stands for an array in the certificate.

```python
# Written by solver/build.py. See solver/README.md. Throughout, p is the parity in x: 0 is even and 1 is odd.
bits = 16384
PB = 16384
hb = real(1) / 10

# ======== 1. A crude lower bound, beta(p), on the second energy of each parity ========
# H = (an oscillator with variances gsx, gsy) - gdrop + glam B^2, with B = x^2 + gkappa (y - gy0) + gb0.
GM = 12
GN = 9
gsx = real(1) / 8
gsy2 = real(89) / 2500
gsy = sqrt(gsy2)
gy0 = -real(64) / 125
glam = real(89) / 200
gkappa = real(40) / 89
gb0 = -real(33) / 25
gdrop = real(58) / 625
def beta(p: Nat) -> Real:
    return real(6177) / 50000 if p == 0 else real(3191) / 25000
def ell(p: Nat, i: Nat) -> Real: ...
def glevel(p: Nat, m: Nat, n: Nat) -> Real:
    return hb ** 2 / (4 * gsx) * (2 * real(2 * m + p) + 1) + hb ** 2 / (4 * gsy) * (2 * real(n) + 1) - gdrop - beta(p)
@table(2, GM, GN)
def gweight(p: Nat, m: Nat, n: Nat) -> Real:
    return factorial(2 * m + p) / (gsy ** n * factorial(n))
def hit(i: Nat, m: Nat, n: Nat, x: Real) -> Real:
    return x if i == n * GM + m else 0
def brow(p: Nat, m: Nat, n: Nat, i: Nat) -> Real:
    j = real(2 * m + p)
    return (hit(i, m - 1, n, 0 if m == 0 else gsx) + hit(i, m, n, gsx * (2 * j + 1) + gb0) + hit(i, m + 1, n, gsx * (j + 1) * (j + 2))
            + hit(i, m, n + 1, gkappa) + hit(i, m, n - 1, gkappa * gsy * n))
def touches(m: Nat, n: Nat, i: Nat) -> Nat:
    return 1 if i == n * GM + (m - 1) or i == n * GM + m or i == n * GM + (m + 1) or i == (n + 1) * GM + m or i == (n - 1) * GM + m else 0
def gram(p: Nat, i: Nat, k: Nat) -> Real:
    return 0 if i + 2 * GM < k or k + 2 * GM < i else sum(
        0 if touches(m, n, i) == 0 or touches(m, n, k) == 0 else gweight(p, m, n) * brow(p, m, n, i) * brow(p, m, n, k)
        for m in range(GM - 1) for n in range(GN - 1))
def gentry(p: Nat, i: Nat, k: Nat) -> Real:
    return (gweight(p, i % GM, i // GM) * glevel(p, i % GM, i // GM) if i == k else 0) + glam * gram(p, i, k)
@table(2, GN * GM)
def gvector(p: Nat, i: Nat) -> Real:
    return ell(p, i) * sqrt(gweight(p, i % GM, i // GM))
assert all(psd(GN * GM, lambda i, k: gentry(p, i, k) + gvector(p, i) * gvector(p, k))
           and 0 <= glevel(p, GM, 0) and 0 <= glevel(p, 0, GN) for p in range(2))

# ======== 2. Lam H in the oscillator states, with variances sx and sy, of x and of Y = y - y0 + s1 x^2 + s2 (d/dy)^2 ========
# Lam H = X^2 + X (k1 + k3 Y + k4 J^2) + k2 (2j + 1) + k5 K J + k6 J^2 + k7 (Y + g2 J^2 + g0)^2 + k0, where j counts the quanta in x,
# X = T x^2 / sx, J = 2 sy d/dy, K = T (x P + P x) and P = d/dx - 2 s1 x d/dy.
# The basis is scaled so that every entry is a short exact number, and its squared norms are wx(p, m) wy(n).
sx = real(1) / 164
sy = real(1) / 8
y0 = -real(52) / 5
s1 = real(3) / 55
s2 = real(7) / 65536
g0 = -real(12)
g2 = -real(7) / 4096
T = real(3125)
Lam = real(620125000000)
k0 = real(77515625000)
k1 = -real(46592700)
k2 = real(254251250000)
k3 = real(467500)
k4 = -real(1997773) / 1024
k5 = -real(432960)
k6 = -real(49610000000)
k7 = real(77515625000)
# The trial function has S strips of R rows. Row m + 2 holds basis state m, so that equation m uses rows m to m + 4.
R = 128
S = 53
NR = S * R + 8
NW = 6787
def dd(j: Real) -> Real:
    return T * (2 * j + 1)
def uu(j: Real) -> Real:
    return T ** 2 * (j + 1) * (j + 2)
@table(2, NR)
def a1(p: Nat, m: Nat) -> Real:
    j = real(2 * m + p)
    return dd(j - 2) + dd(j) + k1
@table(2, NR)
def a2(p: Nat, m: Nat) -> Real:
    j = real(2 * m + p)
    return uu(j - 2) + dd(j) * (dd(j) + k1) + uu(j) + k2 * (2 * j + 1) + k0
@table(2, NR)
def a3(p: Nat, m: Nat) -> Real:
    j = real(2 * m + p)
    return uu(j) * (dd(j) + dd(j + 2) + k1)
@table(2, NR)
def a4(p: Nat, m: Nat) -> Real:
    j = real(2 * m + p)
    return uu(j) * uu(j + 2)
@table(2, NR)
def xd(p: Nat, m: Nat) -> Real:
    return dd(2 * m + p)
@table(2, NR)
def xu(p: Nat, m: Nat) -> Real:
    return uu(2 * m + p)
def w0(n: Real) -> Real:
    return g0 - g2 * sy * (2 * n + 1)
def up1(n: Real) -> Real:
    return k7 * (w0(n) + w0(n + 1) + g2 * sy * (2 * n + 2))
def up2(n: Real) -> Real:
    return k6 + k7 * (1 + g2 * (w0(n) + w0(n + 2)))
# The terms without x, for columns n - 4 to n + 4.
@table(NW + 32, 9)
def ya(n: Nat, d: Nat) -> Real:
    t = real(n)
    return (k7 * g2 ** 2 * sy ** 4 * t * (t - 1) * (t - 2) * (t - 3) if d == 0 else 2 * k7 * g2 * sy ** 3 * t * (t - 1) * (t - 2) if d == 1
            else up2(t - 2) * sy ** 2 * t * (t - 1) if d == 2 else up1(t - 1) * sy * t if d == 3
            else k7 * (w0(t) ** 2 + 2 * (g2 * sy) ** 2 * (t * t + t + 1)) + (k7 - k6) * sy * (2 * t + 1) if d == 4
            else up1(t) if d == 5 else up2(t) if d == 6 else 2 * k7 * g2 if d == 7 else k7 * g2 ** 2)
# The coupling, for the three middle rows and columns n - 2 to n + 2.
@table(NW + 32, 3, 5)
def yb(n: Nat, i: Nat, d: Nat) -> Real:
    t = real(n)
    return (k4 * sy ** 2 * t * (t - 1) if d == 0 else (k3 - k5 * (real(i) - 1)) * sy * t if d == 1
            else -k4 * sy * (2 * t + 1) if d == 2 else k3 + k5 * (real(i) - 1) if d == 3 else k4)
def yc(p: Nat, m: Nat, n: Nat, d: Nat) -> Real:
    return xd(p, m) * yb(n, 1, d) + ya(n, d + 2)
# Equation (m, n) of Lam H - e, less its term in row m, whose coefficient is 1. The rows after it are b, c, d and f.
def rest(p: Nat, m: Nat, n: Nat, e: Real, b0: Real, b1: Real, b2: Real, b3: Real, b4: Real, c0: Real, c1: Real, c2: Real, c3: Real, c4: Real, c5: Real, c6: Real, c7: Real, c8: Real, d0: Real, d1: Real, d2: Real, d3: Real, d4: Real, f: Real) -> Real:
    return (xu(p, m) * yb(n, 2, 4) * d4
            + xu(p, m) * yb(n, 2, 3) * d3
            + xu(p, m) * yb(n, 2, 1) * d1
            + xu(p, m) * yb(n, 2, 0) * d0
            + yc(p, m, n, 4) * c6
            + yc(p, m, n, 3) * c5
            + yc(p, m, n, 1) * c3
            + yc(p, m, n, 0) * c2
            + yb(n, 0, 4) * b4
            + yb(n, 0, 3) * b3
            + yb(n, 0, 1) * b1
            + yb(n, 0, 0) * b0
            + ya(n, 8) * c8
            + ya(n, 7) * c7
            + ya(n, 1) * c1
            + ya(n, 0) * c0
            + a4(p, m) * f
            + (a3(p, m) + xu(p, m) * yb(n, 2, 2)) * d2
            + (a1(p, m) + yb(n, 0, 2)) * b2
            + (a2(p, m) + yc(p, m, n, 2) - e) * c4)
@table(2, NR)
def wx(p: Nat, m: Nat) -> Real:
    return T ** (2 * m) * factorial(2 * m + p)
@table(NW + 4)
def wy(n: Nat) -> Real:
    return 1 / (sy ** n * factorial(n))
# Lam times the energy is very nearly E1 + E2.
@table(2)
def E1(p: Nat) -> Real:
    return real(255659572394132226471000…(1562 characters)) / real(2) ** 5151 if p == 0 else real(257439751138362417465845…(1562 characters)) / real(2) ** 5151
@table(2)
def E2(p: Nat) -> Real:
    return real(534049469287588356207441…(2452 characters)) / real(2) ** 13297 + real(435278793990189755298343…(2452 characters)) / real(2) ** 21443 if p == 0 else real(100956127996836106638037…(2457 characters)) / real(2) ** 13311 + real(808279739565384452347658…(2456 characters)) / real(2) ** 21471
# The coefficients are right to this many bits.
def depth(p: Nat) -> Nat:
    return 10709 if p == 0 else 10723
def unit(p: Nat) -> Real:
    return 1 / real(2) ** (2 * depth(p))

def narrowing(p: Nat, m: Nat) -> Nat: ...
@table(2, NR)
def lost(p: Nat, m: Nat) -> Nat:
    return 0 if m == 0 else lost(p, m - 1) + narrowing(p, m)
@table(2, NR)
def width(p: Nat, m: Nat) -> Nat:
    return 0 if m < 2 else NW - lost(p, m)
def span(p: Nat, s: Nat) -> Nat:
    return width(p, max(2, s * R)) + 4
HM = 1540
HN = 2183
assert HM <= S * R and HN + 4 <= NW
assert all(width(p, 0) == 0 and width(p, 1) == 0 and all(width(p, S * R + i) == 0 for i in range(4))
           and all(span(p, s) <= NW and all(width(p, s * R + i) + 4 <= span(p, s) for i in range(R + 4)) for s in range(S))
           for p in range(2))

# ======== 3. Unpacking the trial function. The proof treats source, checkpoint and high as arbitrary numbers. ========
# This is x, but its ball drops the bits below big / 2^PB.
def cut(x: Real, big: Real) -> Real:
    return x + big - big
@table(64)
def two(k: Nat) -> Nat:
    return 2 ** k
def pow2(a: Nat, b: Nat) -> Real:
    return real(2) ** a / real(2) ** b
def search(x: Real, low: Nat, k: Nat) -> Nat:
    return low if k == 0 else search(x, low + two(k - 1) if low + two(k - 1) <= x else low, k - 1)
# whole(x) is the integer nearest x, as an exact number. Ties are at nearly, but not quite, a half.
nearly = 140490763375429 * pow2(0, 48)
short = pow2(PB, 62)
@table(512)
def radix(k: Nat) -> Real:
    return pow2(62 * k, 0)
@table(512)
def xidar(k: Nat) -> Real:
    return pow2(0, 62 * k)
def words(x: Real, k: Nat) -> Real:
    d = (real(search(cut(x * xidar(k), short) + nearly + two(62), 0, 63)) - two(62)) * radix(k)
    return d if k == 0 else d + words(x - d, k - 1)
def length(x: Real, low: Nat, k: Nat) -> Nat:
    return low if k == 0 else length(x, low + two(k - 1) if nearly * radix(low + two(k - 1)) < x else low, k - 1)
def whole(x: Real) -> Real:
    return words(x, length(abs(x), 0, 9))

# Each coefficient is a prediction plus an integer times qx qy, which is about 2^-depth in the orthonormal basis.
def eighths(w: Real) -> Nat:
    return search(cut(134217728.3 - 4 * log(w) / log(2), short), 0, 29)
@table(2, NR)
def gx(p: Nat, m: Nat) -> Nat:
    return eighths(wx(p, m - 2))
@table(NW + 4)
def gy(n: Nat) -> Nat:
    return eighths(wy(n))
@table(2, NR)
def powx(p: Nat, m: Nat) -> Real:
    return pow2(gx(p, m) // 8, 16777216 + depth(p))
@table(NW + 4)
def powy(n: Nat) -> Real:
    return pow2(gy(n) // 8, 16777216)
@table(2, NR)
def qx(p: Nat, m: Nat) -> Real:
    return powx(p, m) * (8 + gx(p, m) % 8) / 8
@table(NW + 4)
def qy(n: Nat) -> Real:
    return powy(n) * (8 + gy(n) % 8) / 8

# Those integers are entropy coded in 16-bit words, which start in data.npz and go on in these chunks.
def packed(i: Nat) -> Nat: ...
def chunk(k: Nat) -> Real:
    return ((((((((((0xe929ed654cd9e722d86dc4…(3322 characters) if k<1 else
# Left out here: 15 repetitive lines.

0xc69d1ab7b0dd25df2e8873…(3322 characters)))))) if k<17 else
# Left out here: 16 repetitive lines.

0x4648db62cf0ec3d2920861…(3322 characters))))))) if k<34 else
(((((0xa3a9de9502c90a9024c871…(3322 characters) if k<35 else
# Left out here: 33 repetitive lines.

0xc0639563da88ae46651cd4…(3322 characters)))))))) if k<69 else
((((((0x6c1f25ad28ce854c839855…(3322 characters) if k<70 else
# Left out here: 68 repetitive lines.

0x79bf58150885a8205bb990…(3322 characters))))))))) if k<139 else
(((((((0xe66ef7325df7ae553b2a87…(3322 characters) if k<140 else
# Left out here: 138 repetitive lines.

0x0eaf7a93164e9ae0a5c6d6…(3322 characters)))))))))) if k<279 else
((((((((0x882a8d324b40939e78d679…(3322 characters) if k<280 else
# Left out here: 278 repetitive lines.

0x64348d62968811c8d61fec…(3322 characters))))))))))) if k<559 else
(((((((((0x22cdc128944926f14e54ea…(3322 characters) if k<560 else
# Left out here: 557 repetitive lines.

0xa9d98a609d7193b50aa333…(3322 characters))))))))))))
def peel(x: Real, k: Nat) -> Real:
    return x if k == 0 else peel((x - search(x, 0, 16)) * 65536, k - 1)
@table(1118, 26)
def remainder(k: Nat, i: Nat) -> Real:
    return chunk(k) * pow2(0, 13264) if i == 0 else peel(remainder(k, i - 1), 32)
@table(9989776 + 830 * 1118)
def word(i: Nat) -> Nat:
    j = i - 9989776
    return packed(i // 4) // two(16 * (i % 4)) % 65536 if i < 9989776 else search(peel(remainder(j // 830, j % 830 // 32), j % 830 % 32), 0, 16)
# The code expects one wide uniform variable plus three narrow ones.
def raw(p: Nat, m: Nat) -> Nat: ...
def wideShare(p: Nat, m: Nat, k: Nat) -> Nat: ...
def narrowShare(p: Nat, m: Nat, k: Nat) -> Nat: ...
def spread(p: Nat, m: Nat, k: Nat, share: Nat) -> Nat:
    return search(cut((a2(p, m) + yc(p, m, 32 * k + 16, 2)) * qx(p, m + 2) * share / (qx(p, m) * two(raw(p, m) + 4)), short) + nearly, 0, 20)
@table(2, NR, NW // 32 + 1)
def wide(p: Nat, m: Nat, k: Nat) -> Nat:
    return 0 if width(p, m) <= 32 * k else 1 + spread(p, m, k, 16 * wideShare(p, m // 32, k // 8))
@table(2, NR, NW // 32 + 1)
def narrow(p: Nat, m: Nat, k: Nat) -> Nat:
    late = R - m % R
    return 0 if width(p, m) <= 32 * k else max(
        wide(p, m, k) // 32 + 16, spread(p, m, k, narrowShare(p, m // 32, k // 8) ** 2 + (480 if late <= 2 else 64 if late <= 4 else 0)))
# Lean would unfold large numerals one unit at a time, so they are hidden behind a zero from data.npz.
def nought() -> Nat: ...
nil = nought()
p12 = two(12 + nil)
p13 = two(13 + nil)
p14 = two(14 + nil)
p16 = two(16 + nil)
p20 = two(20 + nil)
p24 = two(24 + nil)
p40 = two(40 + nil)
slope = 24 * p13 * p13 * p13
def fourth(t: Nat) -> Nat:
    return t * t * (t * t)
def ramp(t: Nat) -> Nat:
    return fourth(t) + 3 * fourth(t - p14) - 3 * fourth(t - p13) if t < 3 * p13 else slope * (t - 3 * p12)
def middle(a: Nat, b: Nat) -> Nat:
    return (a + 4 * b) // 32 + 2
def below(a: Nat, b: Nat, k: Nat) -> Nat:
    h = middle(a, b)
    w = a * p13 // b + 1
    t = (128 * k + a + 3 * b - (128 * h + 64)) * p12 // b
    return k + (ramp(t) - ramp(t - w)) // (slope * w // (p20 - 1 - 2 * h) + 1)
def bisect(a: Nat, b: Nat, slot: Nat, low: Nat, top: Nat, fuel: Nat) -> Nat:
    k = (low + top) // 2
    return low if fuel == 0 else low if k == low else (
        bisect(a, b, slot, k, top, fuel - 1) if below(a, b, k) <= slot else bisect(a, b, slot, low, k, fuel - 1))
def symbol(a: Nat, b: Nat, z: Nat) -> Nat:
    return bisect(a, b, z % p20, 0, 2 * middle(a, b) + 1, 20)
# The decoder's state has its place in the words above bit 40.
def refill(z: Nat) -> Nat:
    x = z % p40
    return z if p24 <= x else z - x + p40 + x * p16 + word(z // p40)
def consume(a: Nat, b: Nat, z: Nat) -> Nat:
    k = symbol(a, b, z)
    x = z % p40
    low = below(a, b, k)
    return refill(refill(z - x + (below(a, b, k + 1) - low) * (x // p20) + x % p20 - low))
@table(2, NR)
def offset(p: Nat, m: Nat) -> Nat:
    return 0 if m == 0 else offset(p, m - 1) + width(p, m - 1)
def rowOf(p: Nat, i: Nat, low: Nat, k: Nat) -> Nat:
    return low if k == 0 else rowOf(p, i, low + two(k - 1) if low + two(k - 1) < NR and offset(p, low + two(k - 1)) <= i else low, k - 1)
def following(p: Nat, i: Nat, z: Nat) -> Nat:
    m = rowOf(p, i, 0, 16)
    k = (i - offset(p, m)) // 32
    return (z if width(p, m) == 0 else consume(wide(p, m, k), narrow(p, m, k), z))
def firstState(p: Nat) -> Nat: ...
@table(2, max(offset(0, S * R), offset(1, S * R)))
def state(p: Nat, i: Nat) -> Nat:
    return firstState(p) if i == 0 else following(p, i - 1, state(p, i - 1))
def firstRaw(p: Nat) -> Nat: ...
@table(2, NR)
def rawOffset(p: Nat, m: Nat) -> Nat:
    return firstRaw(p) if m == 0 else rawOffset(p, m - 1) + width(p, m - 1) * raw(p, m - 1)
def rawBits(i: Nat, k: Nat) -> Nat:
    return 0 if k == 0 else (word(i // 16) + 65536 * (word(i // 16 + 1) + 65536 * word(i // 16 + 2))) // two(i % 16) % two(k)
def source(p: Nat, m: Nat, n: Nat) -> Real:
    a = wide(p, m, n // 32)
    b = narrow(p, m, n // 32)
    k = raw(p, m)
    return (real(symbol(a, b, state(p, offset(p, m) + n)) * two(k) + rawBits(rawOffset(p, m) + n * k, k))
            - (middle(a, b) * two(k) + two(k) // 2)) * qx(p, m) * qy(n)

# These only say how many bits to keep.
def guard(p: Nat, m: Nat) -> Nat: ...
def limbs1(p: Nat, m: Nat, n: Nat) -> Nat: ...
def limbs2(p: Nat, m: Nat, n: Nat) -> Nat: ...
def fine(p: Nat, m: Nat, n: Nat) -> Nat: ...
def cap(p: Nat, m: Nat) -> Nat: ...
@table(2, 256)
def trimmed(p: Nat, k: Nat) -> Real:
    return cut(E1(p) + E2(p), pow2(PB + 39, 128 * k))
@table(257)
def finer(k: Nat) -> Real:
    return pow2(PB, 128 * k)
@table(2, S * R)
def bigx(p: Nat, m: Nat) -> Real:
    return powx(p, m) * pow2(PB, 8 * guard(p, m // 4))
def rough(p: Nat, m: Nat, n: Nat, x: Real) -> Real:
    return cut(source(p, m, n) - x, bigx(p, m) * powy(n))
def diagonal(p: Nat, m: Nat, n: Nat) -> Real:
    return a2(p, m) + yc(p, m, n, 2) - trimmed(p, limbs1(p, m // 32, n // 128))

# Each strip is solved inwards from the four rows beyond it, and its own last four rows are then rounded to exact numbers.
def row(s: Nat, k: Nat) -> Nat:
    return s * R + R - 1 - k + nil
def rounded(p: Nat, m: Nat, n: Nat, x: Real) -> Real:
    return whole(x / (qx(p, m) * qy(n))) * (qx(p, m) * qy(n))
@table(R, 2, max(span(0, 52), span(1, 52)))
def T52(k: Nat, p: Nat, n: Nat) -> Real:
    m = row(52, k)
    def term(a: Real, d: Nat, c: Nat) -> Real:
        return 0 if k <= d else a * T52(k - d - 1, p, c)
    return 0 if width(p, m) <= n else rough(p, m, n, term(xu(p,m)*yb(n,2,4),2,n+2)+term(xu(p,m)*yb(n,2,3),2,n+1)+term(xu(p,m)*yb(n,2,1),2,n-1)+term(xu(p,m)*yb(n,2,0),2,n-2)+term(yc(p,m,n,4),1,n+2)+term(yc(p,m,n,3),1,n+1)+term(yc(p,m,n,1),1,n-1)+term(yc(p,m,n,0),1,n-2)+term(yb(n,0,4),0,n+2)+term(yb(n,0,3),0,n+1)+term(yb(n,0,1),0,n-1)+term(yb(n,0,0),0,n-2)+term(ya(n,8),1,n+4)+term(ya(n,7),1,n+3)+term(ya(n,1),1,n-3)+term(ya(n,0),1,n-4)+term(a4(p,m),3,n)+term((a3(p,m)+xu(p,m)*yb(n,2,2)),2,n)+term((a1(p,m)+yb(n,0,2)),0,n)+term(diagonal(p,m,n),1,n))
@table(2, 4, max(span(0, 51), span(1, 51)))
def K52(p: Nat, i: Nat, n: Nat) -> Real:
    return rounded(p, 6656 + i, n, T52(R - 1 - i, p, n)) if n < width(p, 6656 + i) else 0
# Left out here: 468 repetitive lines, which define T51, K51, T50, K50, T49, K49, T48, K48, T47, K47, T46, K46 and more.

def checkpoint(p: Nat, s: Nat, i: Nat, n: Nat) -> Real:
    return (((((K0(p, i, n) if s<1 else (K1(p, i, n) if s<2 else K2(p, i, n))) if s<3 else (K3(p, i, n) if s<4 else (K4(p, i, n) if s<5 else K5(p, i, n)))) if s<6 else ((K6(p, i, n) if s<7 else (K7(p, i, n) if s<8 else K8(p, i, n))) if s<9 else ((K9(p, i, n) if s<10 else K10(p, i, n)) if s<11 else (K11(p, i, n) if s<12 else K12(p, i, n))))) if s<13 else (((K13(p, i, n) if s<14 else (K14(p, i, n) if s<15 else K15(p, i, n))) if s<16 else (K16(p, i, n) if s<17 else (K17(p, i, n) if s<18 else K18(p, i, n)))) if s<19 else ((K19(p, i, n) if s<20 else (K20(p, i, n) if s<21 else K21(p, i, n))) if s<22 else ((K22(p, i, n) if s<23 else K23(p, i, n)) if s<24 else (K24(p, i, n) if s<25 else K25(p, i, n)))))) if s<26 else ((((K26(p, i, n) if s<27 else (K27(p, i, n) if s<28 else K28(p, i, n))) if s<29 else (K29(p, i, n) if s<30 else (K30(p, i, n) if s<31 else K31(p, i, n)))) if s<32 else ((K32(p, i, n) if s<33 else (K33(p, i, n) if s<34 else K34(p, i, n))) if s<35 else ((K35(p, i, n) if s<36 else K36(p, i, n)) if s<37 else (K37(p, i, n) if s<38 else K38(p, i, n))))) if s<39 else (((K39(p, i, n) if s<40 else (K40(p, i, n) if s<41 else K41(p, i, n))) if s<42 else ((K42(p, i, n) if s<43 else K43(p, i, n)) if s<44 else (K44(p, i, n) if s<45 else K45(p, i, n)))) if s<46 else ((K46(p, i, n) if s<47 else (K47(p, i, n) if s<48 else K48(p, i, n))) if s<49 else ((K49(p, i, n) if s<50 else K50(p, i, n)) if s<51 else (K51(p, i, n) if s<52 else K52(p, i, n)))))))
def coefficient(p: Nat, s: Nat, k: Nat, n: Nat) -> Real:
    return (((T0(k, p, n) if s<1 else (T1(k, p, n) if s<2 else T2(k, p, n))) if s<3 else (T3(k, p, n) if s<4 else (T4(k, p, n) if s<5 else T5(k, p, n)))) if s<6 else ((T6(k, p, n) if s<7 else (T7(k, p, n) if s<8 else T8(k, p, n))) if s<9 else ((T9(k, p, n) if s<10 else T10(k, p, n)) if s<11 else (T11(k, p, n) if s<12 else T12(k, p, n)))))
# The energy has more bits than a ball holds, so the leading bits of the largest coefficients are split off as exact numbers.
@table(2, HM)
def coarse(p: Nat, m: Nat) -> Real:
    return powx(p, m) * pow2(cap(p, m // 4), 2)
@table(2, HM, HN)
def high(p: Nat, m: Nat, n: Nat) -> Real:
    g = coarse(p, m) * powy(n)
    return whole(coefficient(p, m // R, R - 1 - m % R, n) / g) * g if n < width(p, m) else 0

# ======== 4. The trial function is hi + lo. Its energy, residual and norm. ========
def hi(p: Nat, m: Nat, n: Nat) -> Real:
    return high(p, m, n) if m < HM and n < HN and n < width(p, m) else 0
def headRes(p: Nat, m: Nat, n: Nat) -> Real:
    return hi(p, m, n) + rest(p, m, n, E1(p), hi(p, m + 1, n - 2), hi(p, m + 1, n - 1), hi(p, m + 1, n), hi(p, m + 1, n + 1), hi(p, m + 1, n + 2), hi(p, m + 2, n - 4), hi(p, m + 2, n - 3), hi(p, m + 2, n - 2), hi(p, m + 2, n - 1), hi(p, m + 2, n), hi(p, m + 2, n + 1), hi(p, m + 2, n + 2), hi(p, m + 2, n + 3), hi(p, m + 2, n + 4), hi(p, m + 3, n - 2), hi(p, m + 3, n - 1), hi(p, m + 3, n), hi(p, m + 3, n + 1), hi(p, m + 3, n + 2), hi(p, m + 4, n))
def hiRes(p: Nat, m: Nat, n: Nat) -> Real:
    return headRes(p, m, n) - E2(p) * hi(p, m + 2, n) if m < HM and n < HN + 4 else 0
@table(2, HM)
def wx1(p: Nat, m: Nat) -> Real:
    g = powx(p, m + 2) ** 2 * pow2(2 * depth(p) + 2595, 0)
    return whole(wx(p, m) * g) / g
@table(2, HM)
def wx2(p: Nat, m: Nat) -> Real:
    return wx(p, 0) - wx1(p, 0) if m == 0 else wx2(p, m - 1) * uu(2 * (m - 1) + p) + (wx1(p, m - 1) * uu(2 * (m - 1) + p) - wx1(p, m))
@table(HN)
def wy1(n: Nat) -> Real:
    g = powy(n) ** 2 * pow2(2595, 0)
    return whole(wy(n) * g) / g
@table(HN)
def wy2(n: Nat) -> Real:
    return wy(0) - wy1(0) if n == 0 else (wy2(n - 1) + (wy1(n - 1) - wy1(n) * (sy * n))) / (sy * n)
@table(2, HM)
def headRow(p: Nat, m: Nat) -> Real:
    return sum(wy1(n) * (hi(p, m + 2, n) * headRes(p, m, n)) for n in range(HN))
def tailRow(p: Nat, m: Nat) -> Real:
    return (sum(wy2(n) * (hi(p, m + 2, n) * headRes(p, m, n)) for n in range(HN))
            - E2(p) * sum(wy(n) * hi(p, m + 2, n) ** 2 for n in range(HN)))
@table(2)
def hiEnergy(p: Nat) -> Real:
    return sum(wx1(p, m) * headRow(p, m) for m in range(HM)) + sum(wx2(p, m) * headRow(p, m) + wx(p, m) * tailRow(p, m) for m in range(HM))

def start(p: Nat, s: Nat, i: Nat, n: Nat) -> Real:
    return checkpoint(p, s, i, n) - hi(p, s * R + i, n) if n < width(p, s * R + i) else 0
def others(p: Nat, m: Nat, n: Nat, b0: Real, b1: Real, b2: Real, b3: Real, b4: Real, c0: Real, c1: Real, c2: Real, c3: Real, c4: Real, c5: Real, c6: Real, c7: Real, c8: Real, d0: Real, d1: Real, d2: Real, d3: Real, d4: Real, f: Real) -> Real:
    return hiRes(p, m, n) + rest(p, m, n, trimmed(p, limbs2(p, m // 32, n // 128)), b0, b1, b2, b3, b4, c0, c1, c2, c3, c4, c5, c6, c7, c8, d0, d1, d2, d3, d4, f)
def advance(p: Nat, m: Nat, n: Nat, b0: Real, b1: Real, b2: Real, b3: Real, b4: Real, c0: Real, c1: Real, c2: Real, c3: Real, c4: Real, c5: Real, c6: Real, c7: Real, c8: Real, d0: Real, d1: Real, d2: Real, d3: Real, d4: Real, f: Real) -> Real:
    return cut(source(p, m, n) - others(p, m, n, b0, b1, b2, b3, b4, c0, c1, c2, c3, c4, c5, c6, c7, c8, d0, d1, d2, d3, d4, f),
               powx(p, m) * powy(n) * finer(fine(p, m // 32, n // 128)))
@table(NW)
def inverse(n: Nat) -> Real:
    return 1 / powy(n) ** 2
def shortWy(p: Nat, m: Nat, n: Nat) -> Real:
    return wy(n) if m < HM and n < HN + 4 else cut(wy(n), inverse(n) * finer(limbs1(p, m // 32, n // 128) + 1))
def tolerance(p: Nat, s: Nat) -> Real: ...
def mass(p: Nat, s: Nat) -> Real: ...
def reach(p: Nat, s: Nat) -> Nat: ...
# Solves one strip again, to twice the precision, in tables that are freed afterwards.
# It returns the strip's share of the energy if its residual and norm are as claimed, and otherwise Lam.
def strip(p: Nat, s: Nat) -> Real:
    @table(span(p,s)+4)
    def t131(n: Nat) -> Real: return start(p, s + 1, 3, n)
    @table(span(p,s)+4)
    def t130(n: Nat) -> Real: return start(p, s + 1, 2, n)
    @table(span(p,s)+4)
    def t129(n: Nat) -> Real: return start(p, s + 1, 1, n)
    @table(span(p,s)+4)
    def t128(n: Nat) -> Real: return start(p, s + 1, 0, n)
    @table(span(p,s)+4)
    def t127(n: Nat) -> Real: return advance(p,s*R+127,n,t128(n-2),t128(n-1),t128(n),t128(n+1),t128(n+2),t129(n-4),t129(n-3),t129(n-2),t129(n-1),t129(n),t129(n+1),t129(n+2),t129(n+3),t129(n+4),t130(n-2),t130(n-1),t130(n),t130(n+1),t130(n+2),t131(n)) if n<width(p,s*R+127) else 0
    @table(span(p,s)+4)
    def t126(n… (the rest is unrolled code or a table)
@table(2, S + 1)
def loEnergy(p: Nat, s: Nat) -> Real:
    return 0 if s == 0 else loEnergy(p, s - 1) + strip(p, s - 1)
assert all(loEnergy(p, s + 1) - loEnergy(p, s) < Lam for p in range(2) for s in range(S))

# ======== 5. Temple's inequality puts Lam times the lowest energy between E1 + E2 - down and E1 + E2 + up ========
def excess(p: Nat) -> Real: ...
def n0(p: Nat) -> Real:
    return sum(mass(p, s) for s in range(S))
def n1(p: Nat) -> Real:
    return excess(p) * unit(p)
def n2(p: Nat) -> Real:
    return sum(tolerance(p, s) * unit(p) for s in range(S))
def gam(p: Nat) -> Real:
    return Lam * beta(p) - (E1(p) + E2(p))
def down(p: Nat) -> Real:
    return (real(1914629773560755009678737408) if p == 0 else real(1658441982160887115541381120)) * unit(p)
def up(p: Nat) -> Real:
    return (real(1918037396782474200088576) if p == 0 else real(1662124419211208907816960)) * unit(p)
assert all(abs(show(hiEnergy(p) + loEnergy(p, S))) <= show(n1(p)) and 0 < gam(p) and 0 <= down(p) and n1(p) < gam(p) * n0(p)
           and n2(p) + gam(p) * n1(p) <= down(p) * (gam(p) * n0(p) - n1(p)) and n1(p) < up(p) * n0(p) for p in range(2))
```

The certificate's arrays, by value or by size: ell: 2 × 108; nought = 0; narrowing: 2 × 6792; raw: 2 × 6792; firstRaw = [0, 1411968]; firstState = [191189683794312003, 6096100403203371548]; guard: 2 × 1698; cap: 2 × 1698; excess = [1.9140098323421809e+24, 1.6586343140308145e+24]; limbs1: 2 × 212 × 55; limbs2: 2 × 212 × 55; fine: 2 × 212 × 55; wideShare: 2 × 212 × 27; narrowShare: 2 × 212 × 27; tolerance: 2 × 53; mass: 2 × 53; reach: 2 × 53; packed: 2497444.

The calls to `show` printed:

```text
[1.753176086115664305937419e-6426 +/- 1.17e-6442]
[6.629748187984826083264469e-6424 +/- 3.22e-6450]
[6.554262607853826889030901e-6435 +/- 4.81e-6451]
[2.140245714589012224516512e-6432 +/- 2.18e-6457]
```

## Proof

Comments that start with `-->` or `/->` are Lean's own output: what is new in the first goal and its hypotheses before the next tactic, apart from very long entries. In them, … is a subterm that hasn't changed since that goal or hypothesis was last shown.

```lean
/-! # Rapidly decaying functions, and the Hamiltonian on them -/

noncomputable section
namespace Well
open Filter Topology
open scoped ContDiff

def pd (i : Fin 2) (f : Space → ℝ) : Space → ℝ := fun x => fderiv ℝ f x (EuclideanSpace.single i 1)

lemma pd_add {f g : Space → ℝ} (hf : Differentiable ℝ f) (hg : Differentiable ℝ g) (i : Fin 2) :
    pd i (fun x => f x + g x) = fun x => pd i f x + pd i g x := by
  funext x; /-> x : Space  ⊢ pd i (fun x => f x + g x) x = pd i f x + pd i g x -/ simp [pd, fderiv_fun_add (hf x) (hg x)]

lemma pd_mul {f g : Space → ℝ} (hf : Differentiable ℝ f) (hg : Differentiable ℝ g) (i : Fin 2) :
    pd i (fun x => f x * g x) = fun x => pd i f x * g x + f x * pd i g x := by
  funext x; simp [pd, fderiv_fun_mul (hf x) (hg x)]; /-> x : Space  ⊢ f x * (fderiv ℝ g x) (EuclideanSpace.single i 1) + g x * (fderiv ℝ f x) (EuclideanSpace.single i 1) = (fderiv ℝ f x) (EuclideanSpace.single i 1) * g x + f x * (fderiv ℝ g x) (EuclideanSpace.single i 1) -/ ring

lemma pd_smul {f : Space → ℝ} (hf : Differentiable ℝ f) (c : ℝ) (i : Fin 2) :
    pd i (fun x => c * f x) = fun x => c * pd i f x := by
  funext x; /-> x : Space  ⊢ pd i (fun x => c * f x) x = c * pd i f x -/ simp [pd, fderiv_const_mul (hf x)]

lemma smooth_pd {f : Space → ℝ} (hf : ContDiff ℝ ∞ f) (i : Fin 2) : ContDiff ℝ ∞ (pd i f) :=
  (hf.fderiv_right (m := ∞) (by simp)).clm_apply contDiff_const

lemma smooth_diff {f : Space → ℝ} (hf : ContDiff ℝ ∞ f) : Differentiable ℝ f :=
  hf.differentiable (by simp)

lemma smooth_coord (i : Fin 2) : ContDiff ℝ ∞ (fun x : Space => x i) :=
  (EuclideanSpace.proj (𝕜 := ℝ) i).contDiff

/-- Smooth and bounded after fewer than `k` derivatives and multiplications by coordinates. -/
def Nice : ℕ → (Space → ℝ) → Prop
  | 0, _ => True
  | k + 1, f => ContDiff ℝ ∞ f ∧ (∃ C, ∀ x, |f x| ≤ C) ∧ (∀ i, Nice k (pd i f)) ∧ ∀ i : Fin 2, Nice k fun x => x i * f x

lemma Nice.lin (a b : ℝ) : ∀ {k f g F}, Nice k f → Nice k g → (∀ x, F x = a * f x + b * g x) → Nice k F
  | 0, _, _, _, _, _, _ => trivial
  | _ + 1, f, g, F, ⟨sf, ⟨A, hA⟩, df, xf⟩, ⟨sg, ⟨B, hB⟩, dg, xg⟩, h => by
    --> ⊢ Nice (n✝ + 1) F
    obtain rfl := funext h
    --> h : ∀ (x : Space), (fun x => a * f x + b * g x) x = a * f x + b * g x
    --> ⊢ Nice (n✝ + 1) fun x => a * f x + b * g x
    refine ⟨by fun_prop, ⟨|a| * A + |b| * B, fun x => (abs_add_le _ _).trans ?_⟩,
      fun i => (df i).lin a b (dg i) fun x => ?_, fun i => (xf i).lin a b (xg i) fun x => by ring⟩
    --> x : Space  ⊢ |a * f x| + |b * g x| ≤ |a| * A + |b| * B
    · rw [abs_mul, abs_mul]; gcongr; /-> ⊢ |f x| ≤ A -/ exacts [hA x, hB x]
    --> i : Fin 2;  x : Space  ⊢ pd i (fun x => a * f x + b * g x) x = a * pd i f x + b * pd i g x
    · rw [pd_add ((smooth_diff sf).const_mul a) ((smooth_diff sg).const_mul b), pd_smul (smooth_diff sf), pd_smul (smooth_diff sg)]

lemma nice_of_compact : ∀ k {f}, ContDiff ℝ ∞ f → HasCompactSupport f → Nice k f
  | 0, _, _, _ => trivial
  | k + 1, _, hf, hc => ⟨hf, hf.continuous.bounded_above_of_compact_support hc,
      fun i => nice_of_compact k (smooth_pd hf i) (hc.fderiv_apply ℝ _),
      fun i => nice_of_compact k ((smooth_coord i).mul hf) hc.mul_left⟩

/-- The smooth functions whose derivatives all decay faster than any power. -/
def V : Submodule ℝ (Space → ℝ) where
  carrier := {f | ∀ k, Nice k f}
  add_mem' hf hg k := (hf k).lin 1 1 (hg k) (by simp)
  zero_mem' k := nice_of_compact k contDiff_const HasCompactSupport.zero
  smul_mem' c _ hf k := (hf k).lin c 0 (hf k) (by simp)

lemma smooth (u : V) : ContDiff ℝ ∞ u.1 := (u.2 1).1
lemma diff (u : V) : Differentiable ℝ u.1 := smooth_diff (smooth u)
@[fun_prop] lemma cont (u : V) : Continuous u.1 := (smooth u).continuous

def X (i : Fin 2) : V →ₗ[ℝ] V where
  toFun u := ⟨fun x => x i * u.1 x, fun k => (u.2 (k + 1)).2.2.2 i⟩
  map_add' u v := by ext x; /-> x : Space  ⊢ ↑⟨fun x => x.ofLp i * ↑(u + v) x, ⋯⟩ x = ↑(⟨fun x => x.ofLp i * ↑u x, ⋯⟩ + ⟨fun x => x.ofLp i * ↑v x, ⋯⟩) x -/ exact mul_add _ _ _
  map_smul' c u := by ext x; /-> x : Space  ⊢ ↑⟨fun x => x.ofLp i * ↑(c • u) x, ⋯⟩ x = ↑((RingHom.id ℝ) c • ⟨fun x => x.ofLp i * ↑u x, ⋯⟩) x -/ exact mul_left_comm _ _ _

def D (i : Fin 2) : V →ₗ[ℝ] V where
  toFun u := ⟨pd i u.1, fun k => (u.2 (k + 1)).2.2.1 i⟩
  map_add' u v := Subtype.ext (pd_add (diff u) (diff v) i)
  map_smul' c u := Subtype.ext (pd_smul (diff u) c i)

@[simp] lemma X_apply (i : Fin 2) (u : V) (x : Space) : (X i u).1 x = x i * u.1 x := rfl
lemma D_apply (i : Fin 2) (u : V) : (D i u).1 = pd i u.1 := rfl

lemma memLp (u : V) : MemLp u.1 2 := by
  obtain ⟨C, hC⟩ := ((u + X 0 (X 0 u) + X 1 (X 1 u)).2 1).2.1
  --> C : ℝ;  hC : ∀ (x : Space), |↑(u + (X 0) ((X 0) u) + (X 1) ((X 1) u)) x| ≤ C
  rw [memLp_two_iff_integrable_sq (cont u).aestronglyMeasurable]
  --> ⊢ Integrable (fun x => ↑u x ^ 2) volume
  refine ((integrable_rpow_neg_one_add_norm_sq (E := Space) (r := 4) (by norm_num)).const_mul (C ^ 2)).mono'
    (Continuous.aestronglyMeasurable (by fun_prop)) (.of_forall fun x => ?_)
  --> x : Space  ⊢ ‖↑u x ^ 2‖ ≤ C ^ 2 * (1 + ‖x‖ ^ 2) ^ (-4 / 2)
  rw [Real.norm_of_nonneg (sq_nonneg _), show (-4 / 2 : ℝ) = -2 by norm_num, Real.rpow_neg (by positivity), Real.rpow_two,
    le_mul_inv_iff₀ (by positivity)]
  --> ⊢ ↑u x ^ 2 * (1 + ‖x‖ ^ 2) ^ 2 ≤ C ^ 2
  refine (pow_le_pow_left₀ (abs_nonneg _) (hC x) 2).trans_eq' ?_
  --> ⊢ |↑(u + (X 0) ((X 0) u) + (X 1) ((X 1) u)) x| ^ 2 = ↑u x ^ 2 * (1 + ‖x‖ ^ 2) ^ 2
  simp [EuclideanSpace.norm_sq_eq]; /-> ⊢ (↑u x + x.ofLp 0 * (x.ofLp 0 * ↑u x) + x.ofLp 1 * (x.ofLp 1 * ↑u x)) ^ 2 = ↑u x ^ 2 * (1 + (x.ofLp 0 ^ 2 + x.ofLp 1 ^ 2)) ^ 2 -/ ring

lemma integrable (u v : V) : Integrable (fun x => u.1 x * v.1 x) := (memLp u).integrable_mul (memLp v)

abbrev L2 := Lp ℝ 2 (volume : Measure Space)

def toL2 : V →ₗ[ℝ] L2 where
  toFun u := (memLp u).toLp
  map_add' _ _ := rfl
  map_smul' _ _ := rfl

def ip : V →ₗ[ℝ] V →ₗ[ℝ] ℝ := (innerₗ L2).compl₁₂ toL2 toL2

lemma ip_inner (u v : V) : ip u v = inner ℝ (toL2 u) (toL2 v) := rfl
lemma ip_comm (u v : V) : ip u v = ip v u := by rw [ip_inner, ip_inner, real_inner_comm]
lemma ip_nonneg (u : V) : 0 ≤ ip u u := by rw [ip_inner]; /-> ⊢ 0 ≤ inner ℝ (toL2 u) (toL2 u) -/ exact real_inner_self_nonneg

lemma inner_toL2 (u : V) (w : L2) : inner ℝ (toL2 u) w = ∫ x, u.1 x * w x := by
  rw [L2.inner_def]
  --> ⊢ ∫ (a : Space), inner ℝ (↑↑(toL2 u) a) (↑↑w a) = ∫ (x : Space), ↑u x * ↑↑w x
  refine integral_congr_ae ?_
  --> ⊢ (fun a => inner ℝ (↑↑(toL2 u) a) (↑↑w a)) =ᵐ[volume] fun x => ↑u x * ↑↑w x
  filter_upwards [(memLp u).coeFn_toLp] with x hx
  --> x : Space;  hx : ↑↑(MemLp.toLp ↑u ⋯) x = ↑u x  ⊢ inner ℝ (↑↑(toL2 u) x) (↑↑w x) = ↑u x * ↑↑w x
  have : toL2 u x = u.1 x := hx
  simp [this, mul_comm]

lemma ip_eq (u v : V) : ip u v = ∫ x, u.1 x * v.1 x := by
  rw [ip_inner, inner_toL2]
  --> ⊢ ∫ (x : Space), ↑u x * ↑↑(toL2 v) x = ∫ (x : Space), ↑u x * ↑v x
  refine integral_congr_ae ?_
  --> ⊢ (fun x => ↑u x * ↑↑(toL2 v) x) =ᵐ[volume] fun x => ↑u x * ↑v x
  filter_upwards [(memLp v).coeFn_toLp] with x hx
  --> x : Space;  hx : ↑↑(MemLp.toLp ↑v ⋯) x = ↑v x  ⊢ ↑u x * ↑↑(toL2 v) x = ↑u x * ↑v x
  exact congrArg _ hx

lemma ip_X (i : Fin 2) (u v : V) : ip u (X i v) = ip (X i u) v := by
  simp only [ip_eq, X_apply]; congr 1; funext x; /-> x : Space  ⊢ ↑u x * (x.ofLp i * ↑v x) = x.ofLp i * ↑u x * ↑v x -/ ring

lemma ip_D (i : Fin 2) (u v : V) : ip u (D i v) = -ip (D i u) v := by
  simp only [ip_eq]
  --> ⊢ ∫ (x : Space), ↑u x * ↑((D i) v) x = -∫ (x : Space), ↑((D i) u) x * ↑v x
  exact integral_mul_fderiv_eq_neg_fderiv_mul_of_integrable (integrable (D i u) v)
    (integrable u (D i v)) (integrable u v) (fun x _ => diff u x) (fun x _ => diff v x)

/-! ## The Hamiltonian -/

def U : V →ₗ[ℝ] V := X 0 ∘ₗ X 0 - LinearMap.id
def G : V →ₗ[ℝ] V := frequency • X 1 + coupling • U
def Pot : V →ₗ[ℝ] V := (1 / 8 : ℝ) • (U ∘ₗ U) + (1 / 2 : ℝ) • (G ∘ₗ G)
def Kin : V →ₗ[ℝ] V := (-(hbar ^ 2 / 2)) • (D 0 ∘ₗ D 0 + D 1 ∘ₗ D 1)
def H : V →ₗ[ℝ] V := Kin + Pot

@[simp] lemma Pot_apply (u : V) (x : Space) : (Pot u).1 x = potential x * u.1 x := by
  simp [Pot, U, G, potential]; ring

def density (f : Space → ℝ) (x : Space) : ℝ :=
  hbar ^ 2 / 2 * (pd 0 f x * pd 0 f x + pd 1 f x * pd 1 f x) + f x * (potential x * f x)

lemma energy_density (f : Space → ℝ) : energy f = ∫ x, density f x := by
  unfold energy; congr 1; funext x; simp only [gradSq, Fin.sum_univ_two, density, pd]; /-> x : Space  ⊢ hbar ^ 2 / 2 * ((fderiv ℝ f x) (EuclideanSpace.single 0 1) ^ 2 + (fderiv ℝ f x) (EuclideanSpace.single 1 1) ^ 2) + potential x * f x ^ 2 = hbar ^ 2 / 2 * ((fderiv ℝ f x) (EuclideanSpace.single 0 1) * (fderiv ℝ f x) (EuclideanSpace.single 0 1) + (fderiv ℝ f x) (EuclideanSpace.single 1 1) * (fderiv ℝ f x) (EuclideanSpace.single 1 1)) + f x * (potential x * f x) -/ ring

lemma energy_eq (u : V) : energy u.1 = ip u (H u) := by
  have h0 := integrable (D 0 u) (D 0 u)
  --> h0 : Integrable (fun x => ↑((D 0) u) x * ↑((D 0) u) x) volume
  have h1 := integrable (D 1 u) (D 1 u)
  --> h1 : Integrable (fun x => ↑((D 1) u) x * ↑((D 1) u) x) volume
  have : ip u (H u) = hbar ^ 2 / 2 * (ip (D 0 u) (D 0 u) + ip (D 1 u) (D 1 u)) + ip u (Pot u) := by
    simp [H, Kin, ip_D _ u]; /-> ⊢ hbar ^ 2 / 2 * (ip ((D 0) u)) ((D 0) u) + hbar ^ 2 / 2 * (ip ((D 1) u)) ((D 1) u) = … -/ ring
  rw [this, energy_density, ip_eq, ip_eq, ip_eq, ← integral_add h0 h1, ← integral_const_mul,
    ← integral_add (by exact (h0.add h1).const_mul _) (integrable u (Pot u))]
  --> ⊢ ∫ (x : Space), density (↑u) x = ∫ (a : Space), hbar ^ 2 / 2 * (↑((D 0) u) a * ↑((D 0) u) a + ↑((D 1) u) a * ↑((D 1) u) a) + ↑u a * ↑(Pot u) a
  simp only [density, D_apply, Pot_apply]

/-! ## Parity -/

def mirror : Space ≃ₗᵢ[ℝ] Space :=
  LinearIsometryEquiv.piLpCongrRight 2 fun i : Fin 2 =>
    if i = 0 then LinearIsometryEquiv.neg ℝ else LinearIsometryEquiv.refl ℝ ℝ

@[simp] lemma mirror_zero (x : Space) : mirror x 0 = -x 0 := rfl
@[simp] lemma mirror_one (x : Space) : mirror x 1 = x 1 := rfl
lemma mirror_eq (x : Space) : !₂[-x 0, x 1] = mirror x := by ext i; /-> i : Fin 2  ⊢ !₂[-x.ofLp 0, x.ofLp 1].ofLp i = (mirror x).ofLp i -/ fin_cases i <;> simp
@[simp] lemma mirror_mirror (x : Space) : mirror (mirror x) = x := by ext i; /-> i : Fin 2  ⊢ (mirror (mirror x)).ofLp i = x.ofLp i -/ fin_cases i <;> simp

def Par (s : ℝ) (u : V) : Prop := ∀ x, u.1 (mirror x) = s * u.1 x

lemma Par.add {s u v} (hu : Par s u) (hv : Par s v) : Par s (u + v) := fun x => by
  --> ⊢ ↑(u + v) (mirror x) = s * ↑(u + v) x
  simp [hu x, hv x, mul_add]
lemma Par.sub {s u v} (hu : Par s u) (hv : Par s v) : Par s (u - v) := fun x => by
  --> ⊢ ↑(u - v) (mirror x) = s * ↑(u - v) x
  simp [hu x, hv x, mul_sub]
lemma Par.smul {s u} (hu : Par s u) (c : ℝ) : Par s (c • u) := fun x => by
  --> ⊢ ↑(c • u) (mirror x) = s * ↑(c • u) x
  simp [hu x, mul_left_comm]

lemma Par.deriv {s u} (hu : Par s u) (i : Fin 2) : Par ((if i = 0 then -1 else 1) * s) (D i u) := fun x => by
  --> ⊢ ↑((D i) u) (mirror x) = (if i = 0 then -1 else 1) * s * ↑((D i) u) x
  have h1 := (diff u (mirror x)).hasFDerivAt.comp x mirror.hasFDerivAt
  --> h1 : HasFDerivAt (↑u ∘ ⇑mirror) (fderiv ℝ (↑u) (mirror x) ∘SL ↑↑mirror) x
  rw [show u.1 ∘ mirror = fun x => s * u.1 x from funext hu] at h1
  --> h1 : HasFDerivAt (fun x => s * ↑u x) (fderiv ℝ (↑u) (mirror x) ∘SL ↑↑mirror) x
  have h2 := congr($(h1.unique ((diff u x).hasFDerivAt.const_mul s)) (mirror (EuclideanSpace.single i 1)))
  --> h2 : (fderiv ℝ (↑u) (mirror x) ∘SL ↑↑mirror) (mirror (EuclideanSpace.single i 1)) = (s • fderiv ℝ (↑u) x) (mirror (EuclideanSpace.single i 1))
  have h3 : mirror (EuclideanSpace.single i 1) = (if i = 0 then -1 else 1 : ℝ) • EuclideanSpace.single i 1 := by
    ext k; /-> k : Fin 2  ⊢ (mirror (EuclideanSpace.single i 1)).ofLp k = ((if i = 0 then -1 else 1) • EuclideanSpace.single i 1).ofLp k -/ fin_cases i <;> fin_cases k <;> simp
  have h4 : pd i u.1 (mirror x) = s * fderiv ℝ u.1 x (mirror (EuclideanSpace.single i 1)) := by
    simpa [pd] using h2
  rw [D_apply, h4, h3, map_smul, smul_eq_mul, pd]; /-> ⊢ s * ((if i = 0 then -1 else 1) * (fderiv ℝ (↑u) x) (EuclideanSpace.single i 1)) = (if i = 0 then -1 else 1) * s * (fderiv ℝ (↑u) x) (EuclideanSpace.single i 1) -/ ring

lemma Par.ham {s u} (hu : Par s u) : Par s (H u) := by
  have h0 : Par s (D 0 (D 0 u)) := by simpa using (hu.deriv 0).deriv 0
  have h1 : Par s (D 1 (D 1 u)) := by simpa using (hu.deriv 1).deriv 1
  have h2 : Par s (Pot u) := fun x => by simp [hu x, potential]; /-> x : Space  ⊢ ((x.ofLp 0 ^ 2 - 1) ^ 2 / 8 + (frequency * x.ofLp 1 + coupling * (x.ofLp 0 ^ 2 - 1)) ^ 2 / 2) * (s * ↑u x) = s * (((x.ofLp 0 ^ 2 - 1) ^ 2 / 8 + (frequency * x.ofLp 1 + coupling * (x.ofLp 0 ^ 2 - 1)) ^ 2 / 2) * ↑u x) -/ ring
  exact ((h0.add h1).smul _).add h2

lemma Par.orthogonal {s t u v} (hu : Par s u) (hv : Par t v) (h : s * t = -1) : ip u v = 0 := by
  have h1 := mirror.measurePreserving.integral_comp mirror.toHomeomorph.measurableEmbedding
    fun x => u.1 x * v.1 x
  --> h1 : ∫ (x : Space), ↑u (mirror x) * ↑v (mirror x) ∂volume = ∫ (y : Space), ↑u y * ↑v y ∂volume
  have h2 : ∀ x, u.1 (mirror x) * v.1 (mirror x) = -(u.1 x * v.1 x) := fun x => by
    --> x : Space  ⊢ ↑u (mirror x) * ↑v (mirror x) = -(↑u x * ↑v x)
    rw [hu x, hv x]; /-> ⊢ s * ↑u x * (t * ↑v x) = -(↑u x * ↑v x) -/ linear_combination u.1 x * v.1 x * h
  simp only [h2, integral_neg] at h1
  --> h1 : -∫ (a : Space), ↑u a * ↑v a ∂volume = ∫ (a : Space), ↑u a * ↑v a ∂volume
  rw [ip_eq]; /-> ⊢ ∫ (x : Space), ↑u x * ↑v x = 0 -/ linarith

/-! ## Cutting off -/

def ofCompact {f : Space → ℝ} (h : ContDiff ℝ ∞ f) (hc : HasCompactSupport f) : V :=
  ⟨f, fun k => nice_of_compact k h hc⟩

def bump : ContDiffBump (0 : Space) := ⟨1, 2, one_pos, one_lt_two⟩
def chi (x : Space) : ℝ := bump x * bump (mirror x)
lemma chi_smooth : ContDiff ℝ ∞ chi := bump.contDiff.mul (bump.contDiff.comp mirror.contDiff)
lemma chi_compact : HasCompactSupport chi := bump.hasCompactSupport.mul_right
lemma chi_zero : chi 0 = 1 := by
  simp [chi, bump.one_of_mem_closedBall (Metric.mem_closedBall_self bump.rIn_pos.le)]

/-- A family of integrable functions whose integral is continuous. -/
def Steady (F : ℝ → Space → ℝ) : Prop := (∀ ε, Integrable (F ε)) ∧ Continuous fun ε => ∫ x, F ε x

lemma Steady.add {F F'} (h : Steady F) (h' : Steady F') : Steady fun ε x => F ε x + F' ε x :=
  ⟨fun ε => (h.1 ε).add (h'.1 ε), by simp only [integral_add (h.1 _) (h'.1 _)]; exact h.2.add h'.2⟩

lemma steady {a : ℝ → ℝ} (ha : Continuous a) {θ η : Space → ℝ} (hθ : ContDiff ℝ ∞ θ ∧ HasCompactSupport θ)
    (hη : ContDiff ℝ ∞ η ∧ HasCompactSupport η) (u v : V) :
    Steady fun ε x => a ε * (θ (ε • x) * η (ε • x) * (u.1 x * v.1 x)) := by
  have c1 := hθ.1.continuous
  --> c1 : Continuous θ
  have c2 := hη.1.continuous
  --> c2 : Continuous η
  obtain ⟨K, hK⟩ := (c1.mul c2).bounded_above_of_compact_support hθ.2.mul_right
  --> K : ℝ;  hK : ∀ (x : Space), ‖(θ * η) x‖ ≤ K
  refine ⟨fun ε => ((integrable u v).bdd_mul (c := K) (Continuous.aestronglyMeasurable (by fun_prop))
    (.of_forall fun x => hK _)).const_mul _, ?_⟩
  --> ⊢ Continuous fun ε => ∫ (x : Space), (fun ε x => a ε * (θ (ε • x) * η (ε • x) * (↑u x * ↑v x))) ε x
  simp only [integral_const_mul]
  --> ⊢ Continuous fun ε => a ε * ∫ (a : Space), θ (ε • a) * η (ε • a) * (↑u a * ↑v a)
  refine ha.mul (continuous_of_dominated (bound := fun x => K * ‖u.1 x * v.1 x‖)
    (fun ε => Continuous.aestronglyMeasurable (by fun_prop)) (fun ε => .of_forall fun x => ?_)
    ((integrable u v).norm.const_mul K) (.of_forall fun x => by fun_prop))
  --> ε : ℝ;  x : Space  ⊢ ‖θ (ε • x) * η (ε • x) * (↑u x * ↑v x)‖ ≤ K * ‖↑u x * ↑v x‖
  rw [norm_mul]; gcongr; /-> ⊢ ‖θ (ε • x) * η (ε • x)‖ ≤ K -/ exact hK _

lemma cutoff (u : V) (a : ℝ) (h : ip u (H u) < a * ip u u) :
    ∃ v : V, HasCompactSupport v.1 ∧ ip v (H v) < a * ip v v ∧ ∀ s, Par s u → Par s v := by
  have c := And.intro chi_smooth chi_compact
  --> c : ContDiff ℝ ∞ chi ∧ HasCompactSupport chi
  have d := fun i => And.intro (smooth_pd chi_smooth i) (show HasCompactSupport (pd i chi) from chi_compact.fderiv_apply ℝ _)
  --> d : ∀ (i : Fin 2), ContDiff ℝ ∞ (pd i chi) ∧ HasCompactSupport (pd i chi)
  have sm : ∀ ε : ℝ, ContDiff ℝ ∞ fun x : Space => chi (ε • x) := fun ε => chi_smooth.comp (contDiff_const_smul ε)
  have hd : ∀ (ε : ℝ) i x, pd i (fun x => chi (ε • x)) x = ε * pd i chi (ε • x) := fun ε i x => by
    --> ε : ℝ;  i : Fin 2;  x : Space  ⊢ pd i (fun x => chi (ε • x)) x = ε * pd i chi (ε • x)
    simp [pd, fderiv_comp_smul]
  have part := fun i => ((steady (a := fun ε => hbar ^ 2 / 2 * ε ^ 2) (by fun_prop) (d i) (d i) u u).add
    (steady (a := fun ε => hbar ^ 2 * ε) (by fun_prop) (d i) c u (D i u))).add
    (steady (a := fun _ => hbar ^ 2 / 2) (by fun_prop) c c (D i u) (D i u))
  --> part : ∀ (i : Fin 2), Steady fun ε x => hbar ^ 2 / 2 * ε ^ 2 * (pd i chi (ε • x) * pd i chi (ε • x) * (↑u x * ↑u x)) + hbar ^ 2 * ε * (pd i chi (ε • x) * chi (ε • x) * (↑u x * ↑((D i) u) x)) + hbar ^ 2 / 2 * (chi (ε • x) * chi (ε • x) * (↑((D i) u) x * ↑((D i) u) x))
  have c1 : Continuous fun ε : ℝ => energy fun x => chi (ε • x) * u.1 x := by
    convert (((part 0).add (part 1)).add (steady (a := fun _ => 1) (by fun_prop) c c u (Pot u))).2 using 2 with ε
    --> ε : ℝ  ⊢ (long)
    rw [energy_density]; congr 1; funext x
    --> x : Space  ⊢ (long)
    simp only [density, pd_mul (smooth_diff (sm ε)) (diff u), hd, D_apply, Pot_apply]; ring
  have c2 : Continuous fun ε : ℝ => a * ∫ x, chi (ε • x) * u.1 x * (chi (ε • x) * u.1 x) := by
    convert (steady (a := fun _ => a) (by fun_prop) c c u u).2 using 2 with ε
    --> ε : ℝ  ⊢ … = ∫ (x : Space), (fun ε x => a * (chi (ε • x) * chi (ε • x) * (↑u x * ↑u x))) ε x
    rw [← integral_const_mul]; congr 1; funext x; /-> x : Space  ⊢ a * (chi (ε • x) * ↑u x * (chi (ε • x) * ↑u x)) = … -/ ring
  have near := (c1.tendsto 0).eventually_lt (c2.tendsto 0) (by simpa [chi_zero, energy_eq, ← ip_eq] using h)
  --> near : ∀ᶠ (x : ℝ) in 𝓝 0, (energy fun x_1 => chi (x • x_1) * ↑u x_1) < a * ∫ (x_1 : Space), chi (x • x_1) * ↑u x_1 * (chi (x • x_1) * ↑u x_1)
  obtain ⟨ε, lt, ne⟩ := ((near.filter_mono (nhdsWithin_le_nhds (s := {0}ᶜ))).and self_mem_nhdsWithin).exists
  --> ε : ℝ
  --> lt : (energy fun x => chi (ε • x) * ↑u x) < a * ∫ (x : Space), chi (ε • x) * ↑u x * (chi (ε • x) * ↑u x)
  --> ne : ε ∉ {0}
  have hc : HasCompactSupport fun x => chi (ε • x) * u.1 x := (chi_compact.comp_smul ne).mul_right
  refine ⟨ofCompact ((sm ε).mul (smooth u)) hc, hc, by rw [← energy_eq, ip_eq]; exact lt, fun s hs x => ?_⟩
  --> s : ℝ;  hs : Par s u;  x : Space  ⊢ ↑(ofCompact ⋯ hc) (mirror x) = s * ↑(ofCompact ⋯ hc) x
  simp only [ofCompact, hs x, chi, map_smul, mirror_mirror]; /-> ⊢ ↑bump (ε • mirror x) * ↑bump (ε • x) * (s * ↑u x) = s * (↑bump (ε • x) * ↑bump (ε • mirror x) * ↑u x) -/ ring

lemma exists_state (u : V) (a : ℝ) (h : ip u (H u) < a * ip u u) :
    ∃ v : V, IsState v.1 ∧ energy v.1 < a ∧ ∀ s, Par s u → Par s v := by
  obtain ⟨v, hc, lt, par⟩ := cutoff u a h
  --> v : ↥V;  hc : HasCompactSupport ↑v;  lt : (ip v) (H v) < a * (ip v) v
  --> par : ∀ (s : ℝ), Par s u → Par s v
  have pos : 0 < ip v v := (ip_nonneg v).lt_of_ne' fun h0 => by
    --> h0 : (ip v) v = 0  ⊢ False
    have : toL2 v = 0 := inner_self_eq_zero.1 h0
    simp [ip_inner, this] at lt
  have sq : (√(ip v v))⁻¹ * (√(ip v v))⁻¹ = (ip v v)⁻¹ := by rw [← mul_inv, Real.mul_self_sqrt pos.le]
  refine ⟨(√(ip v v))⁻¹ • v, ⟨smooth _, hc.mul_left, ?_⟩, ?_, fun s hs => (par s hs).smul _⟩
  --> ⊢ ∫ (x : Space), ↑((√((ip v) v))⁻¹ • v) x ^ 2 = 1
  · simp only [pow_two, ← ip_eq, map_smul, LinearMap.smul_apply, smul_eq_mul]
    --> ⊢ (√((ip v) v))⁻¹ * ((√((ip v) v))⁻¹ * (ip v) v) = 1
    rw [← mul_assoc, sq, inv_mul_cancel₀ pos.ne']
  --> ⊢ energy ↑((√((ip v) v))⁻¹ • v) < a
  · simp only [energy_eq, map_smul, LinearMap.smul_apply, smul_eq_mul]
    --> ⊢ (√((ip v) v))⁻¹ * ((√((ip v) v))⁻¹ * (ip v) (H v)) < a
    rw [← mul_assoc, sq, inv_mul_lt_iff₀ pos]; /-> ⊢ (ip v) (H v) < (ip v) v * a -/ linarith

/-! ## From enclosures of the two lowest energies to the claim -/

/-- The lowest energy of parity `s` is in `[a, b)`. -/
def Encloses (s a b : ℝ) : Prop :=
  (∀ u, Par s u → a * ip u u ≤ ip u (H u)) ∧ ∃ u, Par s u ∧ ip u (H u) < b * ip u u

theorem claims {a₀ b₀ a₁ b₁ L M : ℝ} (even : Encloses 1 a₀ b₀) (odd : Encloses (-1) a₁ b₁)
    (hL : L ≤ a₁ - b₀) (hM : b₁ - M ≤ a₀) (hM' : b₁ - M ≤ a₁) : Claim L ∧ ¬Claim M := by
  have one : ∀ {f} (h : IsState f), ip (ofCompact h.1 h.2.1) (ofCompact h.1 h.2.1) = 1 := fun h => by
    --> f✝ : Space → ℝ;  h : IsState f✝  ⊢ (ip (ofCompact ⋯ ⋯)) (ofCompact ⋯ ⋯) = 1
    have h1 := h.2.2
    --> h1 : ∫ (x : Space), f✝ x ^ 2 = 1
    simp only [pow_two] at h1
    --> h1 : ∫ (x : Space), f✝ x * f✝ x = 1
    exact (ip_eq _ _).trans h1
  constructor
  --> ⊢ Claim L
  · intro ψ hψ hodd
    --> ψ : Space → ℝ;  hψ : IsState ψ;  hodd : ∀ (x : Space), ψ !₂[-x.ofLp 0, x.ofLp 1] = -ψ x
    --> ⊢ ∃ φ, IsState φ ∧ energy φ + L ≤ energy ψ
    obtain ⟨u, -, hu⟩ := even.2
    --> u : ↥V;  hu : (ip u) (H u) < b₀ * (ip u) u
    obtain ⟨v, hv, lt, -⟩ := exists_state u _ hu
    --> v : ↥V;  hv : IsState ↑v;  lt : energy ↑v < b₀
    have := odd.1 (ofCompact hψ.1 hψ.2.1) fun x => by simpa [mirror_eq, ofCompact] using hodd x
    --> this : a₁ * (ip (ofCompact ⋯ ⋯)) (ofCompact ⋯ ⋯) ≤ (ip (ofCompact ⋯ ⋯)) (H (ofCompact ⋯ ⋯))
    rw [one hψ, ← energy_eq] at this
    --> this : a₁ * 1 ≤ energy ↑(ofCompact ⋯ ⋯)
    exact ⟨v.1, hv, by change _ ≤ energy ψ at this; /-> this : a₁ * 1 ≤ energy ψ  ⊢ energy ↑v + L ≤ energy ψ -/ linarith⟩
  --> ⊢ ¬Claim M
  · intro claim
    --> claim : Claim M  ⊢ False
    obtain ⟨u, par, hu⟩ := odd.2
    --> u : ↥V;  par : Par (-1) u;  hu : (ip u) (H u) < b₁ * (ip u) u
    obtain ⟨v, hv, lt, par'⟩ := exists_state u _ hu
    --> v : ↥V;  hv : IsState ↑v;  lt : energy ↑v < b₁;  par' : ∀ (s : ℝ), Par s u → Par s v
    obtain ⟨φ, hφ, le⟩ := claim v.1 hv fun x => by rw [mirror_eq, par' _ par x]; /-> x : Space  ⊢ -1 * ↑v x = -↑v x -/ ring
    --> φ : Space → ℝ;  hφ : IsState φ;  le : energy φ + M ≤ energy ↑v
    have h1 := one hφ
    --> h1 : (ip (ofCompact ⋯ ⋯)) (ofCompact ⋯ ⋯) = 1
    have h2 : energy φ = _ := energy_eq (ofCompact hφ.1 hφ.2.1)
    --> h2 : energy φ = (ip (ofCompact ⋯ ⋯)) (H (ofCompact ⋯ ⋯))
    obtain ⟨e, o, he, ho, sum⟩ : ∃ e o, Par 1 e ∧ Par (-1) o ∧ ofCompact hφ.1 hφ.2.1 = e + o := by
      let f := ofCompact hφ.1 hφ.2.1
      let g : V := ofCompact (f := fun x => φ (mirror x)) (hφ.1.comp mirror.contDiff)
        (hφ.2.1.comp_homeomorph mirror.toHomeomorph)
      refine ⟨(1 / 2 : ℝ) • (f + g), (1 / 2 : ℝ) • (f - g), fun x => ?_, fun x => ?_, by change f = _; module⟩ <;>
        simp [f, g, ofCompact] <;> ring
    simp only [sum, map_add, LinearMap.add_apply, he.orthogonal ho (by simp), ho.orthogonal he (by simp),
      he.orthogonal ho.ham (by simp), ho.orthogonal he.ham (by simp)] at h1 h2
    --> h1 : (ip e) e + 0 + (0 + (ip o) o) = 1;  h2 : energy φ = (ip e) (H e) + 0 + (0 + (ip o) (H o))
    have h3 := mul_le_mul_of_nonneg_right hM (ip_nonneg e)
    --> h3 : (b₁ - M) * (ip e) e ≤ a₀ * (ip e) e
    have h4 := mul_le_mul_of_nonneg_right hM' (ip_nonneg o)
    --> h4 : (b₁ - M) * (ip o) o ≤ a₁ * (ip o) o
    have h5 := congr((b₁ - M) * $h1)
    --> h5 : (b₁ - M) * ((ip e) e + 0 + (0 + (ip o) o)) = (b₁ - M) * 1
    linarith [even.1 e he, odd.1 o ho]

end Well
end

/-! # Hermite functions: orthogonality, completeness, and how operators act on coefficients -/

noncomputable section
namespace Well
open scoped ContDiff Nat

/-- An integrable function whose Fourier transform vanishes is zero. -/
lemma zero_of_fourier {E : Type} [NormedAddCommGroup E] [InnerProductSpace ℝ E] [FiniteDimensional ℝ E] [MeasureSpace E]
    [BorelSpace E] [SigmaFinite (volume : Measure E)] {f : E → ℝ} (hf : Integrable f)
    (h : ∀ t : E, ∫ x, f x • Complex.exp (inner ℝ x t * Complex.I) = 0) : f =ᵐ[volume] 0 := by
  have key : ∀ {g : E → ℝ}, Integrable g → ∀ t : E,
      Integrable (fun x => max (g x) 0 • Complex.exp (inner ℝ x t * Complex.I)) ∧
      charFun (volume.withDensity fun x => ENNReal.ofReal (g x)) t =
        ∫ x, max (g x) 0 • Complex.exp (inner ℝ x t * Complex.I) := fun {g} hg t => by
    --> g : E → ℝ;  hg : Integrable g volume;  t : E
    --> ⊢ Integrable (fun x => max (g x) 0 • Complex.exp (↑(inner ℝ x t) * Complex.I)) volume ∧ charFun (volume.withDensity fun x => ENNReal.ofReal (g x)) t = ∫ (x : E), max (g x) 0 • Complex.exp (↑(inner ℝ x t) * Complex.I)
    constructor
    --> ⊢ Integrable (fun x => max (g x) 0 • Complex.exp (↑(inner ℝ x t) * Complex.I)) volume
    · exact hg.pos_part.smul_bdd 1 (Continuous.aestronglyMeasurable (by fun_prop))
        (.of_forall fun x => (Complex.norm_exp_ofReal_mul_I _).le)
    --> ⊢ charFun (volume.withDensity fun x => ENNReal.ofReal (g x)) t = ∫ (x : E), max (g x) 0 • Complex.exp (↑(inner ℝ x t) * Complex.I)
    · rw [charFun_apply, integral_withDensity_eq_integral_toReal_smul₀ hg.aemeasurable.ennreal_ofReal
        (.of_forall fun _ => ENNReal.ofReal_lt_top)]
      --> ⊢ ∫ (x : E), (ENNReal.ofReal (g x)).toReal • … = ∫ (x : E), max (g x) 0 • Complex.exp (↑(inner ℝ x t) * Complex.I)
      simp only [ENNReal.toReal_ofReal']
  have hn : Integrable fun x => -f x := hf.neg
  have := isFiniteMeasure_withDensity_ofReal hf.2
  --> this : IsFiniteMeasure (volume.withDensity fun x => ENNReal.ofReal (f x))
  have := isFiniteMeasure_withDensity_ofReal hn.2
  --> this : IsFiniteMeasure (volume.withDensity fun x => ENNReal.ofReal (-f x))
  have same : (volume.withDensity fun x => ENNReal.ofReal (f x)) = volume.withDensity fun x => ENNReal.ofReal (-f x) := by
    refine Measure.ext_of_charFun (funext fun t => ?_)
    --> t : E  ⊢ charFun … t = charFun (volume.withDensity fun x => ENNReal.ofReal (-f x)) t
    rw [(key hf t).2, (key hn t).2, ← sub_eq_zero, ← integral_sub (key hf t).1 (key hn t).1]
    --> ⊢ ∫ (a : E), max (f a) 0 • Complex.exp (↑(inner ℝ a t) * Complex.I) - max (-f a) 0 • Complex.exp (↑(inner ℝ a t) * Complex.I) = 0
    simpa only [← sub_smul, max_zero_sub_max_neg_zero_eq_self] using h t
  rw [withDensity_eq_iff_of_sigmaFinite hf.aemeasurable.ennreal_ofReal hn.aemeasurable.ennreal_ofReal] at same
  --> same : (fun x => ENNReal.ofReal (f x)) =ᵐ[volume] fun x => ENNReal.ofReal (-f x)
  filter_upwards [same] with x hx
  --> x : E;  hx : ENNReal.ofReal (f x) = ENNReal.ofReal (-f x)  ⊢ f x = 0 x
  have := congrArg ENNReal.toReal hx
  --> this : (ENNReal.ofReal (f x)).toReal = (ENNReal.ofReal (-f x)).toReal
  rw [ENNReal.toReal_ofReal', ENNReal.toReal_ofReal', ← sub_eq_zero, max_zero_sub_max_neg_zero_eq_self] at this
  --> this : f x = 0
  exact this

/-- How differentiation acts on oscillator states. -/
def dn (σ : ℝ) (a : ℕ → ℝ) (n : ℕ) : ℝ := -1 / (2 * σ) * a (n + 1) + n / 2 * a (n - 1)

/-- The oscillator states, with variance `σ`, of the "position" `t + s (d/dt)²`. -/
structure Family (σ s : ℝ) (f : ℕ → ℝ → ℝ) : Prop where
  deriv : ∀ n t, HasDerivAt (f n) (dn σ (f · t) n) t
  mul : ∀ n t, t * f n t = f (n + 1) t + σ * n * f (n - 1) t - s * dn σ (dn σ (f · t)) n
  bounded : ∀ n, ∃ C, ∀ t, |f n t| ≤ C
  nonzero : ∃ t, f 0 t ≠ 0

lemma Family.smooth {σ s f} (h : Family σ s f) (n : ℕ) : ContDiff ℝ ∞ (f n) := by
  refine contDiff_infty.2 fun k => ?_
  --> k : ℕ  ⊢ ContDiff ℝ (↑k) (f n)
  have d : ∀ n, Differentiable ℝ (f n) := fun n t => (h.deriv n t).differentiableAt
  induction k generalizing n with
  --> ⊢ ContDiff ℝ (↑0) (f n)
  | zero => exact contDiff_zero.2 (d n).continuous
  | succ k ih =>
    --> ih : ∀ (n : ℕ), ContDiff ℝ (↑k) (f n)  ⊢ ContDiff ℝ (↑(k + 1)) (f n)
    rw [Nat.cast_succ, contDiff_succ_iff_deriv, funext fun t => (h.deriv n t).deriv]
    --> ⊢ Differentiable ℝ (f n) ∧ (↑k = ω → AnalyticOn ℝ (f n) Set.univ) ∧ ContDiff ℝ ↑k fun t => dn σ (fun x => f x t) n
    exact ⟨d n, by simp, (contDiff_const.mul (ih _)).add (contDiff_const.mul (ih _))⟩

/-- The monic Hermite functions with variance `σ`. -/
def herm (σ : ℝ) : ℕ → ℝ → ℝ
  | 0 => fun t => Real.exp (-t ^ 2 / (4 * σ))
  | j + 1 => fun t => t * herm σ j t - σ * j * herm σ (j - 1) t

lemma herm_zero (σ t : ℝ) : herm σ 0 t = Real.exp (-t ^ 2 / (4 * σ)) := by rw [herm]
lemma herm_succ (σ t : ℝ) (j : ℕ) : herm σ (j + 1) t = t * herm σ j t - σ * j * herm σ (j - 1) t := by rw [herm]

lemma herm_deriv {σ : ℝ} (hσ : 0 < σ) (j : ℕ) (t : ℝ) :
    HasDerivAt (herm σ j) (j * herm σ (j - 1) t - t / (2 * σ) * herm σ j t) t := by
  induction j using Nat.strong_induction_on with | _ j ih => ?_
  --> ih : ∀ m < j, HasDerivAt (herm σ m) (↑m * herm σ (m - 1) t - t / (2 * σ) * herm σ m t) t
  have lin := hasDerivAt_id' t
  --> lin : HasDerivAt (fun x => x) 1 t
  rcases j with _ | j
  --> ih : ∀ m < 0, HasDerivAt (herm σ m) (↑m * herm σ (m - 1) t - t / (2 * σ) * herm σ m t) t
  --> ⊢ HasDerivAt (herm σ 0) (↑0 * herm σ (0 - 1) t - t / (2 * σ) * herm σ 0 t) t
  · rw [herm]
    --> ⊢ HasDerivAt (fun t => Real.exp (-t ^ 2 / (4 * σ))) (↑0 * (fun t => Real.exp (-t ^ 2 / (4 * σ))) t - t / (2 * σ) * (fun t => Real.exp (-t ^ 2 / (4 * σ))) t) t
    refine ((lin.fun_pow 2).fun_neg.div_const (4 * σ)).exp.congr_deriv ?_
    --> ⊢ Real.exp (-t ^ 2 / (4 * σ)) * (-(↑2 * t ^ (2 - 1) * 1) / (4 * σ)) = … - …
    simp; field_simp; /-> ⊢ -(t * 2 ^ 2) = -(t * 4) -/ ring
  --> ih : ∀ m < j + 1, HasDerivAt (herm σ m) (↑m * herm σ (m - 1) t - t / (2 * σ) * herm σ m t) t
  --> ⊢ HasDerivAt (herm σ (j + 1)) (↑(j + 1) * herm σ (j + 1 - 1) t - t / (2 * σ) * herm σ (j + 1) t) t
  · rw [herm]
    --> ⊢ HasDerivAt (fun t => t * herm σ j t - σ * ↑j * herm σ (j - 1) t) (↑(j + 1) * herm σ (j + 1 - 1) t - t / (2 * σ) * (fun t => t * herm σ j t - σ * ↑j * herm σ (j - 1) t) t) t
    refine ((lin.fun_mul (ih j (by omega))).fun_sub ((ih (j - 1) (by omega)).const_mul (σ * j))).congr_deriv ?_
    --> ⊢ 1 * herm σ j t + t * (↑j * herm σ (j - 1) t - t / (2 * σ) * herm σ j t) - σ * ↑j * (↑(j - 1) * herm σ (j - 1 - 1) t - t / (2 * σ) * herm σ (j - 1) t) = ↑(j + 1) * herm σ (j + 1 - 1) t - …
    rcases j with _ | j
    --> ih : ∀ m < 0 + 1, HasDerivAt (herm σ m) (↑m * herm σ (m - 1) t - t / (2 * σ) * herm σ m t) t
    --> ⊢ 1 * herm σ 0 t + t * (↑0 * herm σ (0 - 1) t - t / (2 * σ) * herm σ 0 t) - σ * ↑0 * (↑(0 - 1) * herm σ (0 - 1 - 1) t - t / (2 * σ) * herm σ (0 - 1) t) = ↑(0 + 1) * herm σ (0 + 1 - 1) t - t / (2 * σ) * (fun t => t * herm σ 0 t - σ * ↑0 * herm σ (0 - 1) t) t
    · simp; /-> ⊢ herm σ 0 t + -(t * (t / (2 * σ) * herm σ 0 t)) = herm σ 0 t - t / (2 * σ) * (t * herm σ 0 t) -/ ring
    --> ih : ∀ m < j + 1 + 1, HasDerivAt (herm σ m) (↑m * herm σ (m - 1) t - t / (2 * σ) * herm σ m t) t
    --> ⊢ 1 * herm σ (j + 1) t + t * (↑(j + 1) * herm σ (j + 1 - 1) t - t / (2 * σ) * herm σ (j + 1) t) - σ * ↑(j + 1) * (↑(j + 1 - 1) * herm σ (j + 1 - 1 - 1) t - t / (2 * σ) * herm σ (j + 1 - 1) t) = ↑(j + 1 + 1) * herm σ (j + 1 + 1 - 1) t - t / (2 * σ) * (fun t => t * herm σ (j + 1) t - σ * ↑(j + 1) * herm σ (j + 1 - 1) t) t
    · simp [herm_succ]; /-> ⊢ t * herm σ j t - σ * ↑j * herm σ (j - 1) t + t * ((↑j + 1) * herm σ j t - t / (2 * σ) * (t * herm σ j t - σ * ↑j * herm σ (j - 1) t)) - σ * (↑j + 1) * (↑j * herm σ (j - 1) t - t / (2 * σ) * herm σ j t) = (↑j + 1 + 1) * (t * herm σ j t - σ * ↑j * herm σ (j - 1) t) - t / (2 * σ) * (t * (t * herm σ j t - σ * ↑j * herm σ (j - 1) t) - σ * (↑j + 1) * herm σ j t) -/ ring

lemma herm_neg (σ t : ℝ) (j : ℕ) : herm σ j (-t) = (-1) ^ j * herm σ j t := by
  induction j using Nat.strong_induction_on with | _ j ih => ?_
  --> ih : ∀ m < j, herm σ m (-t) = (-1) ^ m * herm σ m t
  rcases j with _ | j
  --> ih : ∀ m < 0, herm σ m (-t) = (-1) ^ m * herm σ m t  ⊢ herm σ 0 (-t) = (-1) ^ 0 * herm σ 0 t
  · simp [herm_zero]
  --> ih : ∀ m < j + 1, herm σ m (-t) = (-1) ^ m * herm σ m t
  --> ⊢ herm σ (j + 1) (-t) = (-1) ^ (j + 1) * herm σ (j + 1) t
  · rw [herm_succ, herm_succ, ih j (by omega), ih (j - 1) (by omega)]
    --> ⊢ -t * ((-1) ^ j * herm σ j t) - σ * ↑j * ((-1) ^ (j - 1) * herm σ (j - 1) t) = (-1) ^ (j + 1) * (t * herm σ j t - σ * ↑j * herm σ (j - 1) t)
    rcases j with _ | j
    --> ih : ∀ m < 0 + 1, herm σ m (-t) = (-1) ^ m * herm σ m t
    --> ⊢ -t * ((-1) ^ 0 * herm σ 0 t) - σ * ↑0 * ((-1) ^ (0 - 1) * herm σ (0 - 1) t) = (-1) ^ (0 + 1) * (t * herm σ 0 t - σ * ↑0 * herm σ (0 - 1) t)
    · simp
    --> ih : ∀ m < j + 1 + 1, herm σ m (-t) = (-1) ^ m * herm σ m t
    --> ⊢ -t * ((-1) ^ (j + 1) * herm σ (j + 1) t) - σ * ↑(j + 1) * ((-1) ^ (j + 1 - 1) * herm σ (j + 1 - 1) t) = (-1) ^ (j + 1 + 1) * (t * herm σ (j + 1) t - σ * ↑(j + 1) * herm σ (j + 1 - 1) t)
    · simp only [Nat.add_sub_cancel]; /-> ⊢ … - σ * ↑(j + 1) * ((-1) ^ j * herm σ j t) = (-1) ^ (j + 1 + 1) * (t * herm σ (j + 1) t - σ * ↑(j + 1) * herm σ j t) -/ ring

lemma herm_decay {σ : ℝ} (hσ : 0 < σ) (j a : ℕ) : ∃ C, ∀ t, |t ^ a * herm σ j t| ≤ C := by
  induction j using Nat.strong_induction_on generalizing a with | _ j ih => ?_
  --> ih : ∀ m < j, ∀ (a : ℕ), ∃ C, ∀ (t : ℝ), |t ^ a * herm σ m t| ≤ C
  rcases j with _ | j
  --> ih : ∀ m < 0, ∀ (a : ℕ), ∃ C, ∀ (t : ℝ), |t ^ a * herm σ m t| ≤ C
  --> ⊢ ∃ C, ∀ (t : ℝ), |t ^ a * herm σ 0 t| ≤ C
  · refine ⟨Real.exp (σ * a ^ 2), fun t => ?_⟩
    --> t : ℝ  ⊢ |t ^ a * herm σ 0 t| ≤ Real.exp (σ * ↑a ^ 2)
    rw [abs_mul, abs_pow, herm_zero, Real.abs_exp, ← sq_abs t]
    --> ⊢ |t| ^ a * Real.exp (-|t| ^ 2 / (4 * σ)) ≤ Real.exp (σ * ↑a ^ 2)
    calc _ ≤ Real.exp |t| ^ a * Real.exp (-|t| ^ 2 / (4 * σ)) := by gcongr; /-> ⊢ |t| ≤ Real.exp |t| -/ linarith [Real.add_one_le_exp |t|]
      _ = Real.exp (σ * a ^ 2 - (|t| - 2 * σ * a) ^ 2 / (4 * σ)) := by
        rw [← Real.exp_nat_mul, ← Real.exp_add]; congr 1; field_simp; /-> ⊢ |t| * (↑a * 4 * σ + -|t|) = ↑a ^ 2 * 4 * σ ^ 2 - (|t| - ↑a * σ * 2) ^ 2 -/ ring
      _ ≤ _ := Real.exp_le_exp.2 (sub_le_self _ (by positivity))
  --> ih : ∀ m < j + 1, ∀ (a : ℕ), ∃ C, ∀ (t : ℝ), |t ^ a * herm σ m t| ≤ C
  --> ⊢ ∃ C, ∀ (t : ℝ), |t ^ a * herm σ (j + 1) t| ≤ C
  · obtain ⟨A, hA⟩ := ih j (by omega) (a + 1)
    --> A : ℝ;  hA : ∀ (t : ℝ), |t ^ (a + 1) * herm σ j t| ≤ A
    obtain ⟨B, hB⟩ := ih (j - 1) (by omega) a
    --> B : ℝ;  hB : ∀ (t : ℝ), |t ^ a * herm σ (j - 1) t| ≤ B
    refine ⟨A + |σ * j| * B, fun t => ?_⟩
    --> t : ℝ  ⊢ |t ^ a * herm σ (j + 1) t| ≤ A + |σ * ↑j| * B
    rw [show t ^ a * herm σ (j + 1) t = t ^ (a + 1) * herm σ j t - σ * j * (t ^ a * herm σ (j - 1) t) by rw [herm_succ]; /-> ⊢ t ^ a * (t * herm σ j t - σ * ↑j * herm σ (j - 1) t) = … -/ ring]
    --> ⊢ |t ^ (a + 1) * herm σ j t - σ * ↑j * (t ^ a * herm σ (j - 1) t)| ≤ A + |σ * ↑j| * B
    refine (abs_sub _ _).trans (add_le_add (hA t) ?_)
    --> ⊢ |σ * ↑j * (t ^ a * herm σ (j - 1) t)| ≤ |σ * ↑j| * B
    rw [abs_mul]; gcongr; /-> ⊢ |t ^ a * herm σ (j - 1) t| ≤ B -/ exact hB t

lemma herm_family {σ : ℝ} (hσ : 0 < σ) : Family σ 0 (herm σ) where
  deriv n t := (herm_deriv hσ n t).congr_deriv (by simp only [dn, herm_succ]; field_simp; /-> ⊢ ↑n * herm σ (n - 1) t * 2 * σ - t * herm σ n t = -(t * herm σ n t - ↑n * herm σ (n - 1) t * σ) + ↑n * herm σ (n - 1) t * σ -/ ring)
  mul n t := by rw [herm_succ]; /-> ⊢ t * herm σ n t = t * herm σ n t - σ * ↑n * herm σ (n - 1) t + σ * ↑n * herm σ (n - 1) t - 0 * dn σ (dn σ fun x => herm σ x t) n -/ ring
  bounded n := by simpa using herm_decay hσ n 0
  nonzero := ⟨0, by simp [herm_zero]⟩

/-! ## Bent oscillator states: Hermite functions of the momentum, with a cubic phase -/

def wave (τ α : ℝ) (n : ℕ) (δ t k : ℝ) : ℝ := herm τ n k * Real.cos (k * t + α * k ^ 3 - δ * (Real.pi / 2))

lemma wave_le (τ α : ℝ) (n : ℕ) (δ t k : ℝ) : ‖wave τ α n δ t k‖ ≤ ‖herm τ n k‖ := by
  rw [wave, norm_mul]; /-> ⊢ ‖herm τ n k‖ * ‖Real.cos (k * t + α * k ^ 3 - δ * (Real.pi / 2))‖ ≤ ‖herm τ n k‖ -/ exact mul_le_of_le_one_right (norm_nonneg _) (Real.abs_cos_le_one _)

lemma herm_integrable {τ : ℝ} (hτ : 0 < τ) (n : ℕ) : Integrable (herm τ n) := by
  obtain ⟨A, hA⟩ := herm_decay hτ n 0
  --> A : ℝ;  hA : ∀ (t : ℝ), |t ^ 0 * herm τ n t| ≤ A
  obtain ⟨B, hB⟩ := herm_decay hτ n 2
  --> B : ℝ;  hB : ∀ (t : ℝ), |t ^ 2 * herm τ n t| ≤ B
  refine (integrable_inv_one_add_sq.const_mul (A + B)).mono' ((herm_family hτ).smooth n).continuous.aestronglyMeasurable
    (.of_forall fun t => ?_)
  --> t : ℝ  ⊢ ‖herm τ n t‖ ≤ (A + B) * (1 + t ^ 2)⁻¹
  rw [le_mul_inv_iff₀ (by positivity)]
  --> ⊢ ‖herm τ n t‖ * (1 + t ^ 2) ≤ A + B
  refine (add_le_add (hA t) (hB t)).trans_eq' ?_
  --> ⊢ |t ^ 0 * herm τ n t| + |t ^ 2 * herm τ n t| = ‖herm τ n t‖ * (1 + t ^ 2)
  simp; /-> ⊢ |herm τ n t| + t ^ 2 * |herm τ n t| = |herm τ n t| * (1 + t ^ 2) -/ ring

lemma wave_integrable {τ : ℝ} (hτ : 0 < τ) (α : ℝ) (n : ℕ) (δ t : ℝ) : Integrable (wave τ α n δ t) :=
  (herm_integrable hτ n).mono (Continuous.aestronglyMeasurable (by
    --> ⊢ Continuous (wave τ α n δ t)
    have := ((herm_family hτ).smooth n).continuous; unfold wave; fun_prop)) (.of_forall (wave_le τ α n δ t))

lemma exists_family {σ : ℝ} (hσ : 0 < σ) (s : ℝ) : ∃ f, Family σ s f := by
  obtain ⟨τ, eτ⟩ : ∃ τ, τ = 1 / (4 * σ) := ⟨_, rfl⟩
  obtain ⟨α, rfl⟩ : ∃ α, s = -3 * α := ⟨-s / 3, by ring⟩
  --> ⊢ ∃ f, Family σ (-3 * α) f
  have hτ : 0 < τ := by rw [eτ]; /-> ⊢ 0 < 1 / (4 * σ) -/ positivity
  obtain ⟨g, eg⟩ : ∃ g : ℕ → ℝ → ℝ → ℝ, g = fun n t k => (2 * σ) ^ n * wave τ α n n t k := ⟨_, rfl⟩
  have int : ∀ t n, Integrable (g n t) := fun t n => by rw [eg]; /-> t : ℝ;  n : ℕ  ⊢ Integrable ((fun n t k => (2 * σ) ^ n * wave τ α n (↑n) t k) n t) volume -/ exact (wave_integrable hτ _ _ _ _).const_mul _
  have bound : ∀ n t k, ‖g n t k‖ ≤ ‖(2 * σ) ^ n‖ * ‖herm τ n k‖ := fun n t k => by
    --> n : ℕ;  t k : ℝ  ⊢ ‖g n t k‖ ≤ ‖(2 * σ) ^ n‖ * ‖herm τ n k‖
    rw [eg, norm_mul]; gcongr; /-> ⊢ ‖wave τ α n (↑n) t k‖ ≤ ‖herm τ n k‖ -/ apply wave_le
  have lin : ∀ a : ℕ → ℝ → ℝ, (∀ n, Integrable (a n)) → ∀ n, Integrable (fun k => dn σ (a · k) n) ∧
      ∫ k, dn σ (a · k) n = dn σ (fun n => ∫ k, a n k) n := fun a h n =>
    ⟨((h _).const_mul _).add ((h _).const_mul _), by
      --> a : ℕ → ℝ → ℝ;  h : ∀ (n : ℕ), Integrable (a n) volume;  n : ℕ
      --> ⊢ ∫ (k : ℝ), dn σ (fun x => a x k) n = dn σ (fun n => ∫ (k : ℝ), a n k) n
      simp only [dn]; /-> ⊢ ∫ (k : ℝ), -1 / (2 * σ) * a (n + 1) k + ↑n / 2 * a (n - 1) k = (-1 / (2 * σ) * ∫ (k : ℝ), a (n + 1) k) + ↑n / 2 * ∫ (k : ℝ), a (n - 1) k -/ rw [integral_add ((h _).const_mul _) ((h _).const_mul _), integral_const_mul, integral_const_mul]⟩
  have next : ∀ n t k, g (n + 1) t k = (2 * σ) ^ (n + 1) * herm τ (n + 1) k * Real.sin (k * t + α * k ^ 3 - n * (Real.pi / 2)) :=
    fun n t k => by rw [eg, ← Real.cos_sub_pi_div_two]; simp only [wave]; push_cast; /-> n : ℕ;  t k : ℝ  ⊢ (2 * σ) ^ (n + 1) * (herm τ (n + 1) k * Real.cos (k * t + α * k ^ 3 - (↑n + 1) * (Real.pi / 2))) = (2 * σ) ^ (n + 1) * herm τ (n + 1) k * Real.cos (k * t + α * k ^ 3 - ↑n * (Real.pi / 2) - Real.pi / 2) -/ ring_nf
  have prev : ∀ (n : ℕ) t k, n * g (n - 1) t k =
      n * (2 * σ) ^ n / (2 * σ) * herm τ (n - 1) k * Real.sin (k * t + α * k ^ 3 - n * (Real.pi / 2)) * -1 := fun n t k => by
    --> n : ℕ;  t k : ℝ
    --> ⊢ ↑n * g (n - 1) t k = ↑n * (2 * σ) ^ n / (2 * σ) * herm τ (n - 1) k * Real.sin (k * t + α * k ^ 3 - ↑n * (Real.pi / 2)) * -1
    rcases n with _ | n
    --> ⊢ ↑0 * g (0 - 1) t k = ↑0 * (2 * σ) ^ 0 / (2 * σ) * herm τ (0 - 1) k * Real.sin (k * t + α * k ^ 3 - ↑0 * (Real.pi / 2)) * -1
    · simp
    --> ⊢ ↑(n + 1) * g (n + 1 - 1) t k = ↑(n + 1) * (2 * σ) ^ (n + 1) / (2 * σ) * herm τ (n + 1 - 1) k * Real.sin (k * t + α * k ^ 3 - ↑(n + 1) * (Real.pi / 2)) * -1
    · rw [Nat.cast_succ, add_one_mul _ (Real.pi / 2), ← sub_sub, Real.sin_sub_pi_div_two]
      --> ⊢ (↑n + 1) * g (n + 1 - 1) t k = (↑n + 1) * (2 * σ) ^ (n + 1) / (2 * σ) * herm τ (n + 1 - 1) k * -Real.cos (k * t + α * k ^ 3 - ↑n * (Real.pi / 2)) * -1
      simp only [eg, wave, Nat.add_sub_cancel]
      --> ⊢ (↑n + 1) * ((2 * σ) ^ n * (herm τ n k * …)) = (↑n + 1) * (2 * σ) ^ (n + 1) / (2 * σ) * herm τ n k * -Real.cos (k * t + α * k ^ 3 - ↑n * (Real.pi / 2)) * -1
      generalize Real.cos _ = c
      --> c : ℝ
      --> ⊢ (↑n + 1) * ((2 * σ) ^ n * (herm τ n k * c)) = (↑n + 1) * (2 * σ) ^ (n + 1) / (2 * σ) * herm τ n k * -c * -1
      field_simp; /-> ⊢ 2 * σ * (2 * σ) ^ n * herm τ n k * c = herm τ n k * c * (2 * σ) ^ (n + 1) -/ ring
  have once : ∀ n t k, dn σ (g · t k) n = -k * (2 * σ) ^ n * herm τ n k * Real.sin (k * t + α * k ^ 3 - n * (Real.pi / 2)) := fun n t k => by
    --> n : ℕ;  t k : ℝ
    --> ⊢ dn σ (fun x => g x t k) n = -k * (2 * σ) ^ n * herm τ n k * Real.sin (k * t + α * k ^ 3 - ↑n * (Real.pi / 2))
    rw [dn, div_mul_eq_mul_div (n : ℝ), next, prev, herm_succ]
    --> ⊢ -1 / (2 * σ) * ((2 * σ) ^ (n + 1) * (k * herm τ n k - τ * ↑n * herm τ (n - 1) k) * …) + ↑n * (2 * σ) ^ n / (2 * σ) * herm τ (n - 1) k * Real.sin (k * t + α * k ^ 3 - ↑n * (Real.pi / 2)) * -1 / 2 = -k * (2 * σ) ^ n * herm τ n k * Real.sin (k * t + α * k ^ 3 - ↑n * (Real.pi / 2))
    generalize Real.sin _ = c, herm τ = h
    --> c : ℝ;  h : ℕ → ℝ → ℝ
    --> ⊢ -1 / (2 * σ) * ((2 * σ) ^ (n + 1) * (k * h n k - τ * ↑n * h (n - 1) k) * c) + ↑n * (2 * σ) ^ n / (2 * σ) * h (n - 1) k * c * -1 / 2 = -k * (2 * σ) ^ n * h n k * c
    rw [eτ]; field_simp; /-> ⊢ c * (-(2 * (2 * σ) ^ (n + 1) * (σ * k * h n k * 4 - ↑n * h (n - 1) k)) + -(σ * 4 * ↑n * h (n - 1) k * (2 * σ) ^ n)) = -(2 ^ 2 * σ ^ 2 * k * h n k * 4 * c * (2 * σ) ^ n) -/ ring
  have phase : ∀ t k c : ℝ, HasDerivAt (fun t => k * t + α * k ^ 3 - c) k t := fun t k c =>
    ((hasDerivAt_const_mul k).add_const _).sub_const c
  have dt : ∀ n t k, HasDerivAt (g n · k) (dn σ (g · t k) n) t := fun n t k => by
    --> n : ℕ;  t k : ℝ  ⊢ HasDerivAt (fun x => g n x k) (dn σ (fun x => g x t k) n) t
    rw [once, eg]; /-> ⊢ HasDerivAt (fun x => (fun n t k => (2 * σ) ^ n * wave τ α n (↑n) t k) n x k) (-k * (2 * σ) ^ n * herm τ n k * Real.sin (k * t + α * k ^ 3 - ↑n * (Real.pi / 2))) t -/ exact (((phase t k _).cos.const_mul _).const_mul _).congr_deriv (by ring)
  have twice : ∀ n t k, dn σ (dn σ (g · t k)) n = -k ^ 2 * g n t k := fun n t k => by
    --> n : ℕ;  t k : ℝ  ⊢ dn σ (dn σ fun x => g x t k) n = -k ^ 2 * g n t k
    have h : HasDerivAt (fun t => dn σ (g · t k) n) (dn σ (dn σ (g · t k)) n) t :=
      ((dt _ t k).const_mul _).fun_add ((dt _ t k).const_mul _)
    rw [funext fun t => once n t k] at h
    --> h : HasDerivAt (fun t => -k * (2 * σ) ^ n * herm τ n k * Real.sin (k * t + α * k ^ 3 - ↑n * (Real.pi / 2))) (dn σ (dn σ fun x => g x t k) n) t
    rw [h.unique ((phase t k _).sin.const_mul _), eg]; simp only [wave]; /-> ⊢ -k * (2 * σ) ^ n * herm τ n k * (Real.cos (k * t + α * k ^ 3 - ↑n * (Real.pi / 2)) * k) = -k ^ 2 * ((2 * σ) ^ n * (herm τ n k * Real.cos (k * t + α * k ^ 3 - ↑n * (Real.pi / 2)))) -/ ring
  refine ⟨fun n t => ∫ k, g n t k, fun n t => ?_, fun n t => ?_, fun n => ?_, ?_⟩
  --> n : ℕ;  t : ℝ  ⊢ HasDerivAt (fun t => ∫ (k : ℝ), g n t k) (dn σ (fun x => ∫ (k : ℝ), g x t k) n) t
  · rw [← (lin _ (int t) n).2]
    --> ⊢ HasDerivAt (fun t => ∫ (k : ℝ), g n t k) (∫ (k : ℝ), dn σ (fun x => g x t k) n) t
    refine (hasDerivAt_integral_of_dominated_loc_of_deriv_le (F := g n) (F' := fun t k => dn σ (g · t k) n) Filter.univ_mem
      (.of_forall fun t => (int t n).1) (int t n) (lin _ (int t) n).1.1 (.of_forall fun k t _ => ?_)
      ((((herm_integrable hτ (n + 1)).norm.const_mul ‖(2 * σ) ^ (n + 1)‖).const_mul ‖-1 / (2 * σ)‖).add
        (((herm_integrable hτ (n - 1)).norm.const_mul ‖(2 * σ) ^ (n - 1)‖).const_mul ‖(n / 2 : ℝ)‖))
      (.of_forall fun k t _ => dt n t k)).2
    --> k : ℝ;  x✝ : t ∈ Set.univ
    --> ⊢ ‖dn σ (fun x => g x t k) n‖ ≤ ((fun x => ‖-1 / (2 * σ)‖ * (‖(2 * σ) ^ (n + 1)‖ * ‖herm τ (n + 1) x‖)) + fun x => ‖↑n / 2‖ * (‖(2 * σ) ^ (n - 1)‖ * ‖herm τ (n - 1) x‖)) k
    exact norm_add_le_of_le (norm_mul_le_of_le le_rfl (bound _ _ _)) (norm_mul_le_of_le le_rfl (bound _ _ _))
  --> n : ℕ;  t : ℝ
  --> ⊢ t * ∫ (k : ℝ), g n t k = ((∫ (k : ℝ), g (n + 1) t k) + σ * ↑n * ∫ (k : ℝ), g (n - 1) t k) - -3 * α * dn σ (dn σ fun x => ∫ (k : ℝ), g x t k) n
  · have two := lin _ (fun n => (lin _ (int t) n).1) n
    --> two : Integrable (fun k => dn σ (fun x => dn σ (fun x => g x t k) x) n) volume ∧ ∫ (k : ℝ), dn σ (fun x => dn σ (fun x => g x t k) x) n = dn σ (fun n => ∫ (k : ℝ), dn σ (fun x => g x t k) n) n
    simp only [fun n => (lin _ (int t) n).2] at two
    --> two : … ∧ … = dn σ (fun n => dn σ (fun n => ∫ (k : ℝ), g n t k) n) n
    have i1 := (int t (n + 1)).fun_add ((int t (n - 1)).const_mul (σ * n))
    --> i1 : Integrable (fun i => g (n + 1) t i + σ * ↑n * g (n - 1) t i) volume
    have i2 := ((int t n).const_mul t).fun_add (two.1.const_mul (-3 * α))
    --> i2 : Integrable (fun i => t * g n t i + -3 * α * dn σ (fun x => dn σ (fun x => g x t i) x) n) volume
    have cont := ((herm_family hτ).smooth n).continuous
    --> cont : Continuous (herm τ n)
    have := integral_eq_zero_of_hasDerivAt_of_integrable
      (f := fun k => Real.sin (k * t + α * k ^ 3 - n * (Real.pi / 2)) * ((2 * σ) ^ n * herm τ n k)) (fun k => by
        --> k : ℝ
        --> ⊢ HasDerivAt (fun k => Real.sin (k * t + α * k ^ 3 - ↑n * (Real.pi / 2)) * ((2 * σ) ^ n * herm τ n k)) (((fun i => t * g n t i + -3 * α * dn σ (fun x => dn σ (fun x => g x t i) x) n) - fun i => g (n + 1) t i + σ * ↑n * g (n - 1) t i) k) k
        refine ((((hasDerivAt_mul_const t).fun_add ((hasDerivAt_pow 3 k).const_mul α)).sub_const _).sin.fun_mul
          (((herm_family hτ).deriv n k).const_mul _)).congr_deriv ?_
        --> ⊢ Real.cos … * (t + α * (↑3 * k ^ (3 - 1))) * ((2 * σ) ^ n * herm τ n k) + Real.sin (k * t + α * k ^ 3 - ↑n * (Real.pi / 2)) * ((2 * σ) ^ n * dn τ (fun x => herm τ x k) n) = … k
        simp only [Pi.sub_apply]
        --> ⊢ … = t * g n t k + -3 * α * dn σ (fun x => dn σ (fun x => g x t k) x) n - (g (n + 1) t k + σ * ↑n * g (n - 1) t k)
        rw [twice, next, mul_assoc σ, prev]
        --> ⊢ … = t * g n t k + -3 * α * (-k ^ 2 * g n t k) - ((2 * σ) ^ (n + 1) * herm τ (n + 1) k * Real.sin (k * t + α * k ^ 3 - ↑n * (Real.pi / 2)) + σ * (↑n * (2 * σ) ^ n / (2 * σ) * herm τ (n - 1) k * Real.sin (k * t + α * k ^ 3 - ↑n * (Real.pi / 2)) * -1))
        simp only [eg, wave, dn]
        --> ⊢ … + … * ((2 * σ) ^ n * (-1 / (2 * τ) * herm τ (n + 1) k + ↑n / 2 * herm τ (n - 1) k)) = t * ((2 * σ) ^ n * (herm τ n k * Real.cos …)) + -3 * α * (-k ^ 2 * ((2 * σ) ^ n * (herm τ n k * Real.cos …))) - ((2 * σ) ^ (n + 1) * herm τ (n + 1) k * Real.sin (k * t + α * k ^ 3 - ↑n * (Real.pi / 2)) + σ * (↑n * (2 * σ) ^ n / (2 * σ) * herm τ (n - 1) k * Real.sin (k * t + α * k ^ 3 - ↑n * (Real.pi / 2)) * -1))
        generalize Real.sin _ = c, Real.cos _ = d, herm τ = h
        --> c d : ℝ;  h : ℕ → ℝ → ℝ
        --> ⊢ d * (t + α * (↑3 * k ^ (3 - 1))) * ((2 * σ) ^ n * h n k) + c * ((2 * σ) ^ n * (-1 / (2 * τ) * h (n + 1) k + ↑n / 2 * h (n - 1) k)) = t * ((2 * σ) ^ n * (h n k * d)) + -3 * α * (-k ^ 2 * ((2 * σ) ^ n * (h n k * d))) - ((2 * σ) ^ (n + 1) * h (n + 1) k * c + σ * (↑n * (2 * σ) ^ n / (2 * σ) * h (n - 1) k * c * -1))
        rw [eτ]; push_cast; field_simp; ring) (i2.sub i1)
      (((herm_integrable hτ n).const_mul _).bdd_mul (c := 1) (Continuous.aestronglyMeasurable (by fun_prop))
        (.of_forall fun k => Real.abs_sin_le_one _))
    --> this : ∫ (x : ℝ), ((fun i => t * g n t i + -3 * α * dn σ (fun x => dn σ (fun x => g x t i) x) n) - fun i => g (n + 1) t i + σ * ↑n * g (n - 1) t i) x = 0
    rw [integral_sub' i2 i1, integral_add (int t _) ((int t _).const_mul _),
      integral_add ((int t _).const_mul _) (two.1.const_mul _)] at this
    --> this : ∫ (a : ℝ), t * g n t a ∂volume + ∫ (a : ℝ), -3 * α * dn σ (fun x => dn σ (fun x => g x t a) x) n ∂volume - (∫ (a : ℝ), g (n + 1) t a ∂volume + ∫ (a : ℝ), σ * ↑n * g (n - 1) t a ∂volume) = 0
    simp only [integral_const_mul, two.2] at this
    --> this : t * ∫ (a : ℝ), g n t a ∂volume + -3 * α * dn σ (fun n => dn σ (fun n => ∫ (k : ℝ), g n t k) n) n - (∫ (a : ℝ), g (n + 1) t a ∂volume + σ * ↑n * ∫ (a : ℝ), g (n - 1) t a ∂volume) = 0
    linarith
  --> n : ℕ  ⊢ ∃ C, ∀ (t : ℝ), |∫ (k : ℝ), g n t k| ≤ C
  · exact ⟨_, fun t => norm_integral_le_of_norm_le ((herm_integrable hτ n).norm.const_mul _) (.of_forall (bound n t))⟩
  --> ⊢ ∃ t, ∫ (k : ℝ), g 0 t k ≠ 0
  · by_contra! zero
    --> zero : ∀ (t : ℝ), ∫ (k : ℝ), g 0 t k = 0  ⊢ False
    have hF := wave_integrable hτ α 0 0 0
    --> hF : Integrable (wave τ α 0 0 0) volume
    have cont := ((herm_family hτ).smooth 0).continuous
    --> cont : Continuous (herm τ 0)
    have := zero_of_fourier hF fun t => by
      --> t : ℝ  ⊢ ∫ (x : ℝ), wave τ α 0 0 0 x • Complex.exp (↑(inner ℝ x t) * Complex.I) = 0
      have i : Integrable fun k => wave τ α 0 0 0 k • Complex.exp (inner ℝ k t * Complex.I) :=
        hF.smul_bdd 1 (Continuous.aestronglyMeasurable (by fun_prop)) (.of_forall fun x => (Complex.norm_exp_ofReal_mul_I _).le)
      rw [← add_self_eq_zero]
      --> ⊢ (∫ (x : ℝ), …) + ∫ (x : ℝ), wave τ α 0 0 0 x • Complex.exp (↑(inner ℝ x t) * Complex.I) = 0
      nth_rw 2 [← integral_neg_eq_self]
      --> ⊢ … + ∫ (x : ℝ), wave τ α 0 0 0 (-x) • Complex.exp (↑(inner ℝ (-x) t) * Complex.I) = 0
      rw [← integral_add i i.comp_neg]
      --> ⊢ ∫ (a : ℝ), wave τ α 0 0 0 a • Complex.exp (↑(inner ℝ a t) * Complex.I) + wave τ α 0 0 0 (-a) • Complex.exp (↑(inner ℝ (-a) t) * Complex.I) = 0
      trans ∫ k, ((g 0 t k + g 0 (-t) k : ℝ) : ℂ)
      --> ⊢ … = ∫ (k : ℝ), ↑(g 0 t k + g 0 (-t) k)
      · congr 1; funext k
        --> k : ℝ
        --> ⊢ wave τ α 0 0 0 k • Complex.exp (↑(inner ℝ k t) * Complex.I) + wave τ α 0 0 0 (-k) • Complex.exp (↑(inner ℝ (-k) t) * Complex.I) = ↑(g 0 t k + g 0 (-t) k)
        simp [eg, wave, herm_neg, Complex.exp_mul_I, Complex.cos_add, -neg_mul, mul_comm t]; simp [Odd.neg_pow (by decide : Odd 3)]; ring
      --> ⊢ ∫ (k : ℝ), ↑(g 0 t k + g 0 (-t) k) = 0
      · rw [integral_complex_ofReal, integral_add (int _ _) (int _ _), zero, zero]; /-> ⊢ ↑(0 + 0) = 0 -/ simp
    --> this : wave τ α 0 0 0 =ᵐ[volume] 0
    have := congrFun ((Continuous.ae_eq_iff_eq volume (by unfold wave; fun_prop) continuous_zero).1 this) 0
    --> this : wave τ α 0 0 0 0 = 0 0
    simp [wave, herm_zero] at this

/-- A basis: Hermite functions of `x`, times oscillator states of `Y = y - y0 + s1 x² + s2 (d/dy)²`. -/
structure Shape where
  sx : ℝ
  sy : ℝ
  y0 : ℝ
  s1 : ℝ
  s2 : ℝ
  f : ℕ → ℝ → ℝ
  hx : 0 < sx
  hy : 0 < sy
  family : Family sy s2 f

namespace Shape
variable (b : Shape)

def fn (j n : ℕ) (x : Space) : ℝ := herm b.sx j (x 0) * b.f n (x 1 - b.y0 + b.s1 * x 0 ^ 2)

lemma pd_fn (j n : ℕ) (i : Fin 2) (x : Space) : pd i (b.fn j n) x =
    if i = 0 then dn b.sx (b.fn · n x) j + 2 * b.s1 * x 0 * dn b.sy (b.fn j · x) n else dn b.sy (b.fn j · x) n := by
  have c := fun i : Fin 2 => (EuclideanSpace.proj (𝕜 := ℝ) i).hasFDerivAt (x := x)
  --> c : ∀ (i : Fin 2), HasFDerivAt (⇑(EuclideanSpace.proj i)) (EuclideanSpace.proj i) x
  have := (((herm_family b.hx).deriv j _).comp_hasFDerivAt x (c 0)).mul
    ((b.family.deriv n _).comp_hasFDerivAt x (((c 1).sub_const b.y0).add (((c 0).pow 2).const_mul b.s1)))
  have e : fderiv ℝ (b.fn j n) x = _ := this.fderiv
  rw [pd, e]
  fin_cases i <;> simp [dn, fn] <;> ring

lemma smooth_fn (j n : ℕ) : ContDiff ℝ ∞ (b.fn j n) :=
  (((herm_family b.hx).smooth j).comp (smooth_coord 0)).mul ((b.family.smooth n).comp
    (((smooth_coord 1).sub contDiff_const).add (contDiff_const.mul ((smooth_coord 0).pow 2))))

lemma nice_fn (j n k : ℕ) : Nice k (b.fn j n) := by
  induction k generalizing j n with
  --> ⊢ Nice 0 (b.fn j n)
  | zero => trivial
  | succ k ih =>
    --> ih : ∀ (j n : ℕ), Nice k (b.fn j n)  ⊢ Nice (k + 1) (b.fn j n)
    have x0 : ∀ j n, Nice k fun x => x 0 * b.fn j n x := fun j n =>
      (ih (j + 1) n).lin 1 (b.sx * j) (ih (j - 1) n) fun x => by simp only [fn, herm_succ]; /-> x : Space  ⊢ x.ofLp 0 * (herm b.sx j (x.ofLp 0) * b.f n (x.ofLp 1 - b.y0 + b.s1 * x.ofLp 0 ^ 2)) = 1 * ((x.ofLp 0 * herm b.sx j (x.ofLp 0) - b.sx * ↑j * herm b.sx (j - 1) (x.ofLp 0)) * b.f n (x.ofLp 1 - b.y0 + b.s1 * x.ofLp 0 ^ 2)) + b.sx * ↑j * (herm b.sx (j - 1) (x.ofLp 0) * b.f n (x.ofLp 1 - b.y0 + b.s1 * x.ofLp 0 ^ 2)) -/ ring
    have xx : Nice k fun x => x 0 ^ 2 * b.fn j n x :=
      (x0 (j + 1) n).lin 1 (b.sx * j) (x0 (j - 1) n) fun x => by simp only [fn, herm_succ]; /-> x : Space  ⊢ x.ofLp 0 ^ 2 * (herm b.sx j (x.ofLp 0) * b.f n (x.ofLp 1 - b.y0 + b.s1 * x.ofLp 0 ^ 2)) = 1 * (x.ofLp 0 * ((x.ofLp 0 * herm b.sx j (x.ofLp 0) - b.sx * ↑j * herm b.sx (j - 1) (x.ofLp 0)) * b.f n (x.ofLp 1 - b.y0 + b.s1 * x.ofLp 0 ^ 2))) + b.sx * ↑j * (x.ofLp 0 * (herm b.sx (j - 1) (x.ofLp 0) * b.f n (x.ofLp 1 - b.y0 + b.s1 * x.ofLp 0 ^ 2))) -/ ring
    have d : ∀ σ {a : ℕ → Space → ℝ}, (∀ n, Nice k (a n)) → ∀ n, Nice k fun x => dn σ (a · x) n :=
      fun σ a h n => (h _).lin _ _ (h _) fun x => rfl
    obtain ⟨A, hA⟩ := (herm_family b.hx).bounded j
    --> A : ℝ;  hA : ∀ (t : ℝ), |herm b.sx j t| ≤ A
    obtain ⟨B, hB⟩ := b.family.bounded n
    --> B : ℝ;  hB : ∀ (t : ℝ), |b.f n t| ≤ B
    refine ⟨b.smooth_fn j n, ⟨A * B, fun x => norm_mul_le_of_le (α := ℝ) (hA _) (hB _)⟩,
      Fin.forall_fin_two.2 ⟨?_, ?_⟩, Fin.forall_fin_two.2 ⟨x0 j n, ?_⟩⟩
    --> ⊢ Nice k (pd 0 (b.fn j n))
    · exact (d b.sx (ih · n) j).lin 1 (2 * b.s1) (d b.sy (x0 j) n) fun x => by simp [pd_fn, dn]; /-> x : Space  ⊢ 2 * b.s1 * x.ofLp 0 * (-1 / (2 * b.sy) * b.fn j (n + 1) x + ↑n / 2 * b.fn j (n - 1) x) = 2 * b.s1 * (-1 / (2 * b.sy) * (x.ofLp 0 * b.fn j (n + 1) x) + ↑n / 2 * (x.ofLp 0 * b.fn j (n - 1) x)) -/ ring
    --> ⊢ Nice k (pd 1 (b.fn j n))
    · exact (d b.sy (ih j) n).lin 1 0 xx fun x => by simp [pd_fn]
    --> ⊢ Nice k fun x => x.ofLp 1 * b.fn j n x
    · refine (((ih j (n + 1)).lin 1 (b.sy * n) (ih j (n - 1)) fun _ => rfl).lin 1 (-b.s2) (d b.sy (d b.sy (ih j)) n)
        fun _ => rfl).lin 1 1 ((ih j n).lin b.y0 (-b.s1) xx fun _ => rfl) fun x => ?_
      --> x : Space
      --> ⊢ x.ofLp 1 * b.fn j n x = 1 * (1 * (1 * b.fn j (n + 1) x + b.sy * ↑n * b.fn j (n - 1) x) + -b.s2 * dn b.sy (fun x_1 => dn b.sy (fun x_2 => b.fn j x_2 x) x_1) n) + 1 * (b.y0 * b.fn j n x + -b.s1 * (x.ofLp 0 ^ 2 * b.fn j n x))
      have := b.family.mul n (x 1 - b.y0 + b.s1 * x 0 ^ 2)
      --> this : (x.ofLp 1 - b.y0 + b.s1 * x.ofLp 0 ^ 2) * b.f n (x.ofLp 1 - b.y0 + b.s1 * x.ofLp 0 ^ 2) = b.f (n + 1) (x.ofLp 1 - b.y0 + b.s1 * x.ofLp 0 ^ 2) + b.sy * ↑n * b.f (n - 1) (x.ofLp 1 - b.y0 + b.s1 * x.ofLp 0 ^ 2) - b.s2 * dn b.sy (dn b.sy fun x_1 => b.f x_1 (x.ofLp 1 - b.y0 + b.s1 * x.ofLp 0 ^ 2)) n
      simp only [fn, dn] at this ⊢
      --> this : … = … - b.s2 * (-1 / (2 * b.sy) * (-1 / (2 * b.sy) * b.f (n + 1 + 1) … + ↑(n + 1) / 2 * b.f (n + 1 - 1) (x.ofLp 1 - b.y0 + b.s1 * x.ofLp 0 ^ 2)) + ↑n / 2 * (-1 / (2 * b.sy) * b.f (n - 1 + 1) (x.ofLp 1 - b.y0 + b.s1 * x.ofLp 0 ^ 2) + ↑(n - 1) / 2 * b.f (n - 1 - 1) (x.ofLp 1 - b.y0 + b.s1 * x.ofLp 0 ^ 2)))
      --> ⊢ (long)
      linear_combination herm b.sx j (x 0) * this

def e (j n : ℕ) : V := ⟨b.fn j n, b.nice_fn j n⟩
lemma e_apply (j n : ℕ) : (b.e j n).1 = b.fn j n := rfl

def Y : V →ₗ[ℝ] V := X 1 - b.y0 • LinearMap.id + b.s1 • (X 0 ∘ₗ X 0) + b.s2 • (D 1 ∘ₗ D 1)
lemma ip_Y (u v : V) : ip u (b.Y v) = ip (b.Y u) v := by simp [Y, ip_X, ip_D]

lemma X_e (j n : ℕ) : X 0 (b.e j n) = b.e (j + 1) n + (b.sx * j) • b.e (j - 1) n := by
  ext x; simp [e_apply, fn, herm_succ]; /-> x : Space  ⊢ x.ofLp 0 * (herm b.sx j (x.ofLp 0) * b.f n (x.ofLp 1 - b.y0 + b.s1 * x.ofLp 0 ^ 2)) = (x.ofLp 0 * herm b.sx j (x.ofLp 0) - b.sx * ↑j * herm b.sx (j - 1) (x.ofLp 0)) * b.f n (x.ofLp 1 - b.y0 + b.s1 * x.ofLp 0 ^ 2) + b.sx * ↑j * (herm b.sx (j - 1) (x.ofLp 0) * b.f n (x.ofLp 1 - b.y0 + b.s1 * x.ofLp 0 ^ 2)) -/ ring
lemma D1_e (j n : ℕ) : D 1 (b.e j n) = (-1 / (2 * b.sy)) • b.e j (n + 1) + (n / 2 : ℝ) • b.e j (n - 1) := by
  ext x; /-> x : Space  ⊢ ↑((D 1) (b.e j n)) x = ↑((-1 / (2 * b.sy)) • b.e j (n + 1) + (↑n / 2) • b.e j (n - 1)) x -/ simp [D_apply, e_apply, pd_fn, dn]
lemma Y_e (j n : ℕ) : b.Y (b.e j n) = b.e j (n + 1) + (b.sy * n) • b.e j (n - 1) := by
  ext x
  --> x : Space  ⊢ ↑(b.Y (b.e j n)) x = ↑(b.e j (n + 1) + (b.sy * ↑n) • b.e j (n - 1)) x
  have := b.family.mul n (x 1 - b.y0 + b.s1 * x 0 ^ 2)
  --> this : (x.ofLp 1 - b.y0 + b.s1 * x.ofLp 0 ^ 2) * b.f n (x.ofLp 1 - b.y0 + b.s1 * x.ofLp 0 ^ 2) = b.f (n + 1) (x.ofLp 1 - b.y0 + b.s1 * x.ofLp 0 ^ 2) + b.sy * ↑n * b.f (n - 1) (x.ofLp 1 - b.y0 + b.s1 * x.ofLp 0 ^ 2) - b.s2 * dn b.sy (dn b.sy fun x_1 => b.f x_1 (x.ofLp 1 - b.y0 + b.s1 * x.ofLp 0 ^ 2)) n
  simp only [dn] at this
  --> this : … = … - b.s2 * (-1 / (2 * b.sy) * (-1 / (2 * b.sy) * b.f (n + 1 + 1) … + ↑(n + 1) / 2 * b.f (n + 1 - 1) (x.ofLp 1 - b.y0 + b.s1 * x.ofLp 0 ^ 2)) + ↑n / 2 * (-1 / (2 * b.sy) * b.f (n - 1 + 1) (x.ofLp 1 - b.y0 + b.s1 * x.ofLp 0 ^ 2) + ↑(n - 1) / 2 * b.f (n - 1 - 1) (x.ofLp 1 - b.y0 + b.s1 * x.ofLp 0 ^ 2)))
  simp only [Y, LinearMap.add_apply, LinearMap.sub_apply, LinearMap.smul_apply, LinearMap.comp_apply, LinearMap.id_apply, D1_e, map_add,
    map_smul, Submodule.coe_add, Submodule.coe_sub, Submodule.coe_smul, Pi.add_apply, Pi.sub_apply, Pi.smul_apply, X_apply, e_apply, fn, smul_eq_mul]
  linear_combination herm b.sx j (x 0) * this
lemma D0_e (j n : ℕ) : D 0 (b.e j n) =
    (-1 / (2 * b.sx)) • b.e (j + 1) n + (j / 2 : ℝ) • b.e (j - 1) n + (2 * b.s1) • X 0 (D 1 (b.e j n)) := by
  ext x; simp [D_apply, e_apply, pd_fn, dn]; /-> x : Space  ⊢ 2 * b.s1 * x.ofLp 0 * (-1 / (2 * b.sy) * b.fn j (n + 1) x + ↑n / 2 * b.fn j (n - 1) x) = 2 * b.s1 * (x.ofLp 0 * (-1 / (2 * b.sy) * b.fn j (n + 1) x + ↑n / 2 * b.fn j (n - 1) x)) -/ ring
lemma D1_X0 (u : V) : D 1 (X 0 u) = X 0 (D 1 u) := by
  ext x
  --> x : Space  ⊢ ↑((D 1) ((X 0) u)) x = ↑((X 0) ((D 1) u)) x
  have e : fderiv ℝ (X 0 u).1 x = _ := ((EuclideanSpace.proj (𝕜 := ℝ) (0 : Fin 2)).hasFDerivAt.mul (diff u x).hasFDerivAt).fderiv
  --> e : fderiv ℝ (↑((X 0) u)) x = (EuclideanSpace.proj 0) x • fderiv ℝ (↑u) x + ↑u x • EuclideanSpace.proj 0
  simp [D_apply, pd, e]
lemma par_e (j n : ℕ) : Par ((-1) ^ j) (b.e j n) := fun x => by simp [e_apply, fn, herm_neg, mul_assoc]

lemma e_X (j n : ℕ) (u : V) : ip (b.e j n) (X 0 u) = ip (b.e (j + 1) n) u + b.sx * j * ip (b.e (j - 1) n) u := by
  simp [ip_X, X_e]
lemma e_Y (j n : ℕ) (u : V) : ip (b.e j n) (b.Y u) = ip (b.e j (n + 1)) u + b.sy * n * ip (b.e j (n - 1)) u := by
  simp [ip_Y, Y_e]
lemma e_D0 (j n : ℕ) (u : V) :
    ip (b.e j n) (D 0 u) = ip (b.e (j + 1) n) u / (2 * b.sx) - j / 2 * ip (b.e (j - 1) n) u + 2 * b.s1 * ip (b.e j n) (X 0 (D 1 u)) := by
  simp [ip_D, ip_X, D0_e, D1_X0]; /-> ⊢ -(2 * b.s1 * (ip ((X 0) ((D 1) (b.e j n)))) u) + (-(↑j / 2 * (ip (b.e (j - 1) n)) u) + -(-1 / (2 * b.sx) * (ip (b.e (j + 1) n)) u)) = … + -(2 * b.s1 * (ip ((X 0) ((D 1) (b.e j n)))) u) -/ ring
lemma e_D1 (j n : ℕ) (u : V) :
    ip (b.e j n) (D 1 u) = ip (b.e j (n + 1)) u / (2 * b.sy) - n / 2 * ip (b.e j (n - 1)) u := by
  simp [ip_D, D1_e]; /-> ⊢ -(↑n / 2 * (ip (b.e j (n - 1))) u) + -(-1 / (2 * b.sy) * (ip (b.e j (n + 1))) u) = … -/ ring

lemma lower_x (j n j' n' : ℕ) : ip (b.e (j + 1) n) (b.e j' n') = b.sx * j' * ip (b.e j n) (b.e (j' - 1) n') := by
  have hx := b.hx
  --> hx : 0 < b.sx
  have h1 := b.e_X j n (b.e j' n')
  --> h1 : (ip (b.e j n)) ((X 0) (b.e j' n')) = (ip (b.e (j + 1) n)) (b.e j' n') + b.sx * ↑j * (ip (b.e (j - 1) n)) (b.e j' n')
  have h2 := b.e_D0 j n (b.e j' n')
  --> h2 : (ip (b.e j n)) ((D 0) (b.e j' n')) = (ip (b.e (j + 1) n)) (b.e j' n') / (2 * b.sx) - ↑j / 2 * (ip (b.e (j - 1) n)) (b.e j' n') + 2 * b.s1 * (ip (b.e j n)) ((X 0) ((D 1) (b.e j' n')))
  simp only [X_e, D0_e, map_add, map_smul, smul_eq_mul] at h1 h2
  --> h1 : (ip (b.e j n)) (b.e (j' + 1) n') + b.sx * ↑j' * (ip (b.e j n)) (b.e (j' - 1) n') = …
  --> h2 : -1 / (2 * b.sx) * (ip (b.e j n)) (b.e (j' + 1) n') + ↑j' / 2 * (ip (b.e j n)) (b.e (j' - 1) n') + … = (ip (b.e (j + 1) n)) (b.e j' n') / (2 * b.sx) - ↑j / 2 * (ip (b.e (j - 1) n)) (b.e j' n') + 2 * b.s1 * (ip (b.e j n)) ((X 0) ((D 1) (b.e j' n')))
  field_simp at h2
  --> h2 : -(ip (b.e j n)) (b.e (j' + 1) n') + b.sx * ↑j' * (ip (b.e j n)) (b.e (j' - 1) n') + 2 ^ 2 * b.sx * b.s1 * … = (ip (b.e (j + 1) n)) (b.e j' n') - b.sx * ↑j * (ip (b.e (j - 1) n)) (b.e j' n') + 2 ^ 2 * b.sx * b.s1 * …
  linear_combination -(h1 + h2) / 2

lemma lower_y (j n j' n' : ℕ) : ip (b.e j (n + 1)) (b.e j' n') = b.sy * n' * ip (b.e j n) (b.e j' (n' - 1)) := by
  have hy := b.hy
  --> hy : 0 < b.sy
  have h1 := b.e_Y j n (b.e j' n')
  --> h1 : (ip (b.e j n)) (b.Y (b.e j' n')) = (ip (b.e j (n + 1))) (b.e j' n') + b.sy * ↑n * (ip (b.e j (n - 1))) (b.e j' n')
  have h2 := b.e_D1 j n (b.e j' n')
  --> h2 : (ip (b.e j n)) ((D 1) (b.e j' n')) = (ip (b.e j (n + 1))) (b.e j' n') / (2 * b.sy) - ↑n / 2 * (ip (b.e j (n - 1))) (b.e j' n')
  simp only [Y_e, D1_e, map_add, map_smul, smul_eq_mul] at h1 h2
  --> h1 : (ip (b.e j n)) (b.e j' (n' + 1)) + b.sy * ↑n' * (ip (b.e j n)) (b.e j' (n' - 1)) = …
  --> h2 : -1 / (2 * b.sy) * (ip (b.e j n)) (b.e j' (n' + 1)) + ↑n' / 2 * (ip (b.e j n)) (b.e j' (n' - 1)) = …
  field_simp at h2
  --> h2 : -(ip (b.e j n)) (b.e j' (n' + 1)) + b.sy * ↑n' * (ip (b.e j n)) (b.e j' (n' - 1)) = (ip (b.e j (n + 1))) (b.e j' n') - b.sy * ↑n * (ip (b.e j (n - 1))) (b.e j' n')
  linear_combination -(h1 + h2) / 2

def Z : ℝ := ip (b.e 0 0) (b.e 0 0)

lemma Z_pos : 0 < b.Z := by
  obtain ⟨t, ht⟩ := b.family.nonzero
  --> t : ℝ;  ht : b.f 0 t ≠ 0
  rw [Z, ip_eq]
  --> ⊢ 0 < ∫ (x : Space), ↑(b.e 0 0) x * ↑(b.e 0 0) x
  exact integral_pos_of_integrable_nonneg_nonzero (x := !₂[0, t + b.y0]) (by fun_prop) (integrable _ _)
    (fun x => mul_self_nonneg _) (by simpa [e_apply, fn, herm_zero] using ht)

def nrm (j n : ℕ) : ℝ := b.Z * (b.sx ^ j * j !) * (b.sy ^ n * n !)
lemma nrm_pos (j n : ℕ) : 0 < b.nrm j n := by
  have := b.hx; have := b.hy; have := b.Z_pos; unfold nrm; /-> this✝¹ : 0 < b.sx;  this✝ : 0 < b.sy;  this : 0 < b.Z  ⊢ 0 < b.Z * (b.sx ^ j * ↑j !) * (b.sy ^ n * ↑n !) -/ positivity

lemma orthogonal (j n j' n' : ℕ) : ip (b.e j n) (b.e j' n') = if j = j' ∧ n = n' then b.nrm j n else 0 := by
  induction j generalizing j' with
  | succ j ih =>
    --> ih : ∀ (j' : ℕ), (ip (b.e j n)) (b.e j' n') = if j = j' ∧ n = n' then b.nrm j n else 0
    --> ⊢ (ip (b.e (j + 1) n)) (b.e j' n') = if j + 1 = j' ∧ n = n' then b.nrm (j + 1) n else 0
    rw [lower_x, ih]
    --> ⊢ (b.sx * ↑j' * if j = j' - 1 ∧ n = n' then b.nrm j n else 0) = …
    rcases j' with _ | j'
    --> ⊢ (b.sx * ↑0 * if j = 0 - 1 ∧ n = n' then b.nrm j n else 0) = if j + 1 = 0 ∧ n = n' then b.nrm (j + 1) n else 0
    · simp
    --> ⊢ (b.sx * ↑(j' + 1) * if j = j' + 1 - 1 ∧ n = n' then b.nrm j n else 0) = if j + 1 = j' + 1 ∧ n = n' then b.nrm (j + 1) n else 0
    · simp only [Nat.add_sub_cancel, Nat.add_right_cancel_iff]
      --> ⊢ (b.sx * ↑(j' + 1) * if j = j' ∧ n = n' then b.nrm j n else 0) = if j = j' ∧ n = n' then b.nrm (j + 1) n else 0
      split_ifs with h
      --> h : j = j' ∧ n = n'  ⊢ b.sx * ↑(j' + 1) * b.nrm j n = b.nrm (j + 1) n
      · simp [← h.1, nrm, Nat.factorial_succ]; /-> ⊢ b.sx * (↑j + 1) * (b.Z * (b.sx ^ j * ↑j !) * (b.sy ^ n * ↑n !)) = b.Z * (b.sx ^ (j + 1) * ((↑j + 1) * ↑j !)) * (b.sy ^ n * ↑n !) -/ ring
      --> h : ¬(j = j' ∧ n = n')  ⊢ b.sx * ↑(j' + 1) * 0 = 0
      · simp
  | zero =>
    --> ⊢ (ip (b.e 0 n)) (b.e j' n') = if 0 = j' ∧ n = n' then b.nrm 0 n else 0
    rcases j' with _ | j'
    --> ⊢ (ip (b.e 0 n)) (b.e 0 n') = if 0 = 0 ∧ n = n' then b.nrm 0 n else 0
    · induction n generalizing n' with
      | succ n ih =>
        --> ih : ∀ (n' : ℕ), (ip (b.e 0 n)) (b.e 0 n') = if 0 = 0 ∧ n = n' then b.nrm 0 n else 0
        --> ⊢ (ip (b.e 0 (n + 1))) (b.e 0 n') = if 0 = 0 ∧ n + 1 = n' then b.nrm 0 (n + 1) else 0
        rw [lower_y, ih]
        --> ⊢ (b.sy * ↑n' * if 0 = 0 ∧ n = n' - 1 then b.nrm 0 n else 0) = if 0 = 0 ∧ n + 1 = n' then b.nrm 0 (n + 1) else 0
        rcases n' with _ | n'
        --> ⊢ (b.sy * ↑0 * if 0 = 0 ∧ n = 0 - 1 then b.nrm 0 n else 0) = if 0 = 0 ∧ n + 1 = 0 then b.nrm 0 (n + 1) else 0
        · simp
        --> ⊢ (b.sy * ↑(n' + 1) * if 0 = 0 ∧ n = n' + 1 - 1 then b.nrm 0 n else 0) = if 0 = 0 ∧ n + 1 = n' + 1 then b.nrm 0 (n + 1) else 0
        · simp only [Nat.add_sub_cancel, Nat.add_right_cancel_iff]
          --> ⊢ (b.sy * ↑(n' + 1) * if True ∧ n = n' then b.nrm 0 n else 0) = if True ∧ n = n' then b.nrm 0 (n + 1) else 0
          split_ifs with h
          --> h : True ∧ n = n'  ⊢ b.sy * ↑(n' + 1) * b.nrm 0 n = b.nrm 0 (n + 1)
          · simp [← h.2, nrm, Nat.factorial_succ]; /-> ⊢ b.sy * (↑n + 1) * (b.Z * (b.sy ^ n * ↑n !)) = b.Z * (b.sy ^ (n + 1) * ((↑n + 1) * ↑n !)) -/ ring
          --> h : ¬(True ∧ n = n')  ⊢ b.sy * ↑(n' + 1) * 0 = 0
          · simp
      | zero =>
        --> ⊢ (ip (b.e 0 0)) (b.e 0 n') = if 0 = 0 ∧ 0 = n' then b.nrm 0 0 else 0
        rcases n' with _ | n'
        --> ⊢ (ip (b.e 0 0)) (b.e 0 0) = if 0 = 0 ∧ 0 = 0 then b.nrm 0 0 else 0
        · simp [nrm, Z]
        --> ⊢ (ip (b.e 0 0)) (b.e 0 (n' + 1)) = if 0 = 0 ∧ 0 = n' + 1 then b.nrm 0 0 else 0
        · rw [ip_comm, lower_y]; /-> ⊢ b.sy * ↑0 * (ip (b.e 0 n')) (b.e 0 (0 - 1)) = if 0 = 0 ∧ 0 = n' + 1 then b.nrm 0 0 else 0 -/ simp
    --> ⊢ (ip (b.e 0 n)) (b.e (j' + 1) n') = if 0 = j' + 1 ∧ n = n' then b.nrm 0 n else 0
    · rw [ip_comm, lower_x]; /-> ⊢ b.sx * ↑0 * (ip (b.e j' n')) (b.e (0 - 1) n) = if 0 = j' + 1 ∧ n = n' then b.nrm 0 n else 0 -/ simp

/-- Parseval's identity holds for `u`. -/
def Full (u : V) : Prop :=
  ∀ v, HasSum (fun i : ℕ × ℕ => ip (b.e i.1 i.2) u * ip (b.e i.1 i.2) v / b.nrm i.1 i.2) (ip u v)

/-- The finite combinations of basis states. -/
def Span : Submodule ℝ V := Submodule.span ℝ {u | ∃ j n, u = b.e j n}

lemma e_mem (j n : ℕ) : b.e j n ∈ b.Span := Submodule.subset_span ⟨j, n, rfl⟩

lemma full_of_mem {u : V} (h : u ∈ b.Span) : b.Full u := fun v => by
  --> ⊢ HasSum (fun i => (ip (b.e i.1 i.2)) u * (ip (b.e i.1 i.2)) v / b.nrm i.1 i.2) ((ip u) v)
  induction h using Submodule.span_induction with
  | mem u h =>
    --> h : u ∈ {u | ∃ j n, u = b.e j n}
    obtain ⟨j, n, rfl⟩ := h
    --> j n : ℕ
    --> ⊢ HasSum (fun i => (ip (b.e i.1 i.2)) (b.e j n) * (ip (b.e i.1 i.2)) v / b.nrm i.1 i.2) ((ip (b.e j n)) v)
    refine (hasSum_ite_eq (j, n) _).congr_fun fun i => ?_
    --> i : ℕ × ℕ  ⊢ … = if i = (j, n) then (ip (b.e j n)) v else 0
    simp only [orthogonal, Prod.ext_iff]
    --> ⊢ (if i.1 = j ∧ i.2 = n then b.nrm i.1 i.2 else 0) * (ip (b.e i.1 i.2)) v / b.nrm i.1 i.2 = if i.1 = j ∧ i.2 = n then (ip (b.e j n)) v else 0
    split_ifs with h
    --> h : i.1 = j ∧ i.2 = n  ⊢ b.nrm i.1 i.2 * (ip (b.e i.1 i.2)) v / b.nrm i.1 i.2 = (ip (b.e j n)) v
    · rw [h.1, h.2, mul_div_cancel_left₀ _ (b.nrm_pos j n).ne']
    --> h : ¬(i.1 = j ∧ i.2 = n)  ⊢ 0 * (ip (b.e i.1 i.2)) v / b.nrm i.1 i.2 = 0
    · simp
  --> ⊢ HasSum (fun i => (ip (b.e i.1 i.2)) 0 * (ip (b.e i.1 i.2)) v / b.nrm i.1 i.2) ((ip 0) v)
  | zero => simp
  --> w : ↥V;  hx✝ : u ∈ Submodule.span ℝ {u | ∃ j n, u = b.e j n}
  --> hy✝ : w ∈ Submodule.span ℝ {u | ∃ j n, u = b.e j n}
  --> hu : HasSum (fun i => (ip (b.e i.1 i.2)) u * (ip (b.e i.1 i.2)) v / b.nrm i.1 i.2) ((ip u) v)
  --> hw : HasSum (fun i => (ip (b.e i.1 i.2)) w * (ip (b.e i.1 i.2)) v / b.nrm i.1 i.2) ((ip w) v)
  --> ⊢ HasSum (fun i => (ip (b.e i.1 i.2)) (u + w) * (ip (b.e i.1 i.2)) v / b.nrm i.1 i.2) ((ip (u + w)) v)
  | add u w _ _ hu hw => simpa only [map_add, LinearMap.add_apply, add_mul, add_div] using hu.add hw
  --> c : ℝ;  hx✝ : u ∈ Submodule.span ℝ {u | ∃ j n, u = b.e j n}
  --> hu : HasSum (fun i => (ip (b.e i.1 i.2)) u * (ip (b.e i.1 i.2)) v / b.nrm i.1 i.2) ((ip u) v)
  --> ⊢ HasSum (fun i => (ip (b.e i.1 i.2)) (c • u) * (ip (b.e i.1 i.2)) v / b.nrm i.1 i.2) ((ip (c • u)) v)
  | smul c u _ hu => simpa only [map_smul, LinearMap.smul_apply, smul_eq_mul, mul_assoc, mul_div_assoc] using hu.mul_left c

lemma H_mem {u : V} (h : u ∈ b.Span) : H u ∈ b.Span := by
  have closed : ∀ L : V →ₗ[ℝ] V, (∀ j n, L (b.e j n) ∈ b.Span) → ∀ {u}, u ∈ b.Span → L u ∈ b.Span := fun L h u hu =>
    (Submodule.span_le (p := b.Span.comap L)).2 (by rintro _ ⟨j, n, rfl⟩; exact h j n) hu
  have s := fun (c : ℝ) {u} (h : u ∈ b.Span) => b.Span.smul_mem c h
  --> s : ∀ (c : ℝ) {u : ↥V}, u ∈ b.Span → c • u ∈ b.Span
  have x0 := @closed (X 0) fun j n => b.X_e j n ▸ add_mem (b.e_mem _ _) (s _ (b.e_mem _ _))
  --> x0 : ∀ {u : ↥V}, u ∈ b.Span → (X 0) u ∈ b.Span
  have d1 := @closed (D 1) fun j n => b.D1_e j n ▸ add_mem (s _ (b.e_mem _ _)) (s _ (b.e_mem _ _))
  --> d1 : ∀ {u : ↥V}, u ∈ b.Span → (D 1) u ∈ b.Span
  have d0 := @closed (D 0) fun j n => b.D0_e j n ▸ add_mem (add_mem (s _ (b.e_mem _ _)) (s _ (b.e_mem _ _))) (s _ (x0 (d1 (b.e_mem _ _))))
  --> d0 : ∀ {u : ↥V}, u ∈ b.Span → (D 0) u ∈ b.Span
  have x1 := @closed (X 1) fun j n => by
    --> j n : ℕ  ⊢ (X 1) (b.e j n) ∈ b.Span
    have m := b.e_mem j n
    --> m : b.e j n ∈ b.Span
    have y : b.Y (b.e j n) ∈ b.Span := b.Y_e j n ▸ add_mem (b.e_mem _ _) (s _ (b.e_mem _ _))
    exact (b.Span.sub_mem_iff_left (s b.y0 m)).1 ((b.Span.add_mem_iff_left (s b.s1 (x0 (x0 m)))).1
      ((b.Span.add_mem_iff_left (s b.s2 (d1 (d1 m)))).1 y))
  --> x1 : ∀ {u : ↥V}, u ∈ b.Span → (X 1) u ∈ b.Span
  have hU : ∀ {u}, u ∈ b.Span → U u ∈ b.Span := fun h => sub_mem (x0 (x0 h)) h
  have hG : ∀ {u}, u ∈ b.Span → G u ∈ b.Span := fun h => add_mem (s _ (x1 h)) (s _ (hU h))
  exact add_mem (s _ (add_mem (d0 (d0 h)) (d1 (d1 h)))) (add_mem (s _ (hU (hU h))) (s _ (hG (hG h))))

/-- An ordinary product of Hermite functions. -/
structure Plain : Prop where
  s1 : b.s1 = 0
  s2 : b.s2 = 0
  f : b.f = herm b.sy

lemma fast_fn (plain : b.Plain) (t : ℝ) : MemLp (fun x => Real.exp (t * ‖x‖) * b.fn 0 0 x) 2 := by
  have hx := b.hx
  --> hx : 0 < b.sx
  have hy := b.hy
  --> hy : 0 < b.sy
  have hc := (b.smooth_fn 0 0).continuous
  --> hc : Continuous (b.fn 0 0)
  obtain ⟨k, hk, k0, k1⟩ : ∃ k : ℝ, 0 < k ∧ 4 * k ≤ 1 / (4 * b.sx) ∧ 4 * k ≤ 1 / (4 * b.sy) :=
    ⟨min (1 / (4 * b.sx)) (1 / (4 * b.sy)) / 4, by positivity,
      by linarith [min_le_left (1 / (4 * b.sx)) (1 / (4 * b.sy))],
      by linarith [min_le_right (1 / (4 * b.sx)) (1 / (4 * b.sy))]⟩
  have gauss : Integrable fun x : Space => Real.exp (-(2 * k) * ‖x‖ ^ 2) :=
    .of_integral_ne_zero (by rw [GaussianFourier.integral_rexp_neg_mul_sq_norm (by positivity)]; /-> ⊢ (Real.pi / (2 * k)) ^ (↑(Module.finrank ℝ Space) / 2) ≠ 0 -/ positivity)
  rw [memLp_two_iff_integrable_sq (Continuous.aestronglyMeasurable (by fun_prop))]
  --> ⊢ Integrable (fun x => (Real.exp (t * ‖x‖) * b.fn 0 0 x) ^ 2) volume
  refine (gauss.const_mul (Real.exp (2 * k * (t / (2 * k)) ^ 2 + 8 * k * b.y0 ^ 2))).mono'
    (Continuous.aestronglyMeasurable (by fun_prop)) (.of_forall fun x => ?_)
  --> x : Space
  --> ⊢ ‖…‖ ≤ Real.exp (2 * k * (t / (2 * k)) ^ 2 + 8 * k * b.y0 ^ 2) * Real.exp (-(2 * k) * ‖x‖ ^ 2)
  rw [Real.norm_of_nonneg (sq_nonneg _), pow_two]
  --> ⊢ Real.exp (t * ‖x‖) * b.fn 0 0 x * (Real.exp (t * ‖x‖) * b.fn 0 0 x) ≤ …
  simp only [fn, plain.f, plain.s1, zero_mul, add_zero, herm_zero, ← Real.exp_add, Real.exp_le_exp]
  --> ⊢ t * ‖x‖ + (-x.ofLp 0 ^ 2 / (4 * b.sx) + -(x.ofLp 1 - b.y0) ^ 2 / (4 * b.sy)) + (t * ‖x‖ + (-x.ofLp 0 ^ 2 / (4 * b.sx) + -(x.ofLp 1 - b.y0) ^ 2 / (4 * b.sy))) ≤ 2 * k * (t / (2 * k)) ^ 2 + 8 * k * b.y0 ^ 2 + -(2 * k) * ‖x‖ ^ 2
  have n2 : ‖x‖ ^ 2 = x 0 ^ 2 + x 1 ^ 2 := by simp [EuclideanSpace.norm_sq_eq]
  have e0 := mul_le_mul_of_nonneg_right k0 (sq_nonneg (x 0))
  --> e0 : 4 * k * x.ofLp 0 ^ 2 ≤ 1 / (4 * b.sx) * x.ofLp 0 ^ 2
  have e1 := mul_le_mul_of_nonneg_right k1 (sq_nonneg (x 1 - b.y0))
  --> e1 : 4 * k * (x.ofLp 1 - b.y0) ^ 2 ≤ 1 / (4 * b.sy) * (x.ofLp 1 - b.y0) ^ 2
  have e2 := mul_nonneg hk.le (sq_nonneg (x 1 - 2 * b.y0))
  --> e2 : 0 ≤ k * (x.ofLp 1 - 2 * b.y0) ^ 2
  have e3 := mul_nonneg hk.le (sq_nonneg (‖x‖ - t / (2 * k)))
  --> e3 : 0 ≤ k * (‖x‖ - t / (2 * k)) ^ 2
  have e4 : 2 * k * (t / (2 * k)) = t := by field_simp
  linear_combination 2 * e0 + 2 * e1 + 4 * e2 + 2 * e3 - 2 * ‖x‖ * e4 + 4 * k * n2 + 4 * mul_nonneg hk.le (sq_nonneg (x 0))

lemma complete (plain : b.Plain) (w : L2) (h : ∀ j n, inner ℝ (toL2 (b.e j n)) w = 0) : w = 0 := by
  have int : Integrable fun x => b.fn 0 0 x * w x := (memLp (b.e 0 0)).integrable_mul (Lp.memLp w)
  have moments : ∀ (t : Space) (k : ℕ), ∫ x, inner ℝ x t ^ k * (b.fn 0 0 x * w x) = 0 := fun t k => by
    --> t : Space;  k : ℕ  ⊢ ∫ (x : Space), inner ℝ x t ^ k * (b.fn 0 0 x * ↑↑w x) = 0
    let L : Module.End ℝ V := t 0 • X 0 + t 1 • b.Y + (t 1 * b.y0) • LinearMap.id
    have h1 : ∀ j n, inner ℝ (toL2 ((L ^ k) (b.e j n))) w = 0 := by
      induction k with
      --> ⊢ ∀ (j n : ℕ), inner ℝ (toL2 ((L ^ 0) (b.e j n))) w = 0
      | zero => exact h
      | succ k ih =>
        --> ih : ∀ (j n : ℕ), inner ℝ (toL2 ((L ^ k) (b.e j n))) w = 0
        --> ⊢ ∀ (j n : ℕ), inner ℝ (toL2 ((L ^ (k + 1)) (b.e j n))) w = 0
        intro j n
        --> j n : ℕ
        have : L (b.e j n) = t 0 • X 0 (b.e j n) + t 1 • b.Y (b.e j n) + (t 1 * b.y0) • b.e j n := rfl
        simp only [pow_succ, Module.End.mul_apply, this, X_e, Y_e, map_add, map_smul, inner_add_left,
          real_inner_smul_left, ih, mul_zero, add_zero]
    have h2 : ∀ x, ((L ^ k) (b.e 0 0)).1 x = inner ℝ x t ^ k * b.fn 0 0 x := fun x => by
      --> x : Space  ⊢ ↑((L ^ k) (b.e 0 0)) x = inner ℝ x t ^ k * b.fn 0 0 x
      clear h1
      have : ∀ u : V, (L u).1 x = inner ℝ x t * u.1 x := fun u => by
        --> u : ↥V  ⊢ ↑(L u) x = inner ℝ x t * ↑u x
        simp [L, Y, plain.s1, plain.s2, PiLp.inner_apply]; /-> ⊢ t.ofLp 0 * (x.ofLp 0 * ↑u x) + t.ofLp 1 * (x.ofLp 1 * ↑u x - b.y0 * ↑u x) + t.ofLp 1 * b.y0 * ↑u x = (t.ofLp 0 * x.ofLp 0 + t.ofLp 1 * x.ofLp 1) * ↑u x -/ ring
      induction k with
      --> ⊢ ↑((L ^ 0) (b.e 0 0)) x = inner ℝ x t ^ 0 * b.fn 0 0 x
      | zero => simp [e_apply]
      --> ih : ↑((L ^ k) (b.e 0 0)) x = inner ℝ x t ^ k * b.fn 0 0 x
      --> ⊢ ↑((L ^ (k + 1)) (b.e 0 0)) x = inner ℝ x t ^ (k + 1) * b.fn 0 0 x
      | succ k ih => rw [pow_succ', Module.End.mul_apply, this, ih]; /-> ⊢ inner ℝ x t * (inner ℝ x t ^ k * b.fn 0 0 x) = inner ℝ x t ^ (k + 1) * b.fn 0 0 x -/ ring
    simpa only [inner_toL2, h2, mul_assoc] using h1 0 0
  have zero := zero_of_fourier int fun t => by
    --> t : Space  ⊢ ∫ (x : Space), (b.fn 0 0 x * ↑↑w x) • Complex.exp (↑(inner ℝ x t) * Complex.I) = 0
    have series : ∀ r : ℝ, HasSum (fun k : ℕ => r ^ k / k !) (Real.exp r) := fun r => by
      --> r : ℝ  ⊢ HasSum (fun k => r ^ k / ↑k !) (Real.exp r)
      rw [Real.exp_eq_exp_ℝ]; /-> ⊢ HasSum (fun k => r ^ k / ↑k !) (NormedSpace.exp r) -/ exact NormedSpace.expSeries_div_hasSum_exp r
    have := hasSum_integral_of_dominated_convergence (μ := volume)
      (F := fun (k : ℕ) (x : Space) => (inner ℝ x t ^ k * (b.fn 0 0 x * w x)) • (Complex.I ^ k / k !))
      (f := fun x => (b.fn 0 0 x * w x) • Complex.exp (inner ℝ x t * Complex.I))
      (fun k x => (‖t‖ * ‖x‖) ^ k / k ! * ‖b.fn 0 0 x * w x‖)
      (fun k => ((Continuous.aestronglyMeasurable (by fun_prop)).mul int.1).smul_const _)
      (fun k => .of_forall fun x => by
        --> k : ℕ;  x : Space
        --> ⊢ ‖(inner ℝ x t ^ k * (b.fn 0 0 x * ↑↑w x)) • (Complex.I ^ k / ↑k !)‖ ≤ (‖t‖ * ‖x‖) ^ k / ↑k ! * ‖b.fn 0 0 x * ↑↑w x‖
        have : ‖inner ℝ x t‖ ≤ ‖t‖ * ‖x‖ := by rw [mul_comm]; /-> ⊢ ‖inner ℝ x t‖ ≤ ‖x‖ * ‖t‖ -/ exact norm_inner_le_norm x t
        calc _ = ‖inner ℝ x t‖ ^ k / k ! * ‖b.fn 0 0 x * w x‖ := by rw [norm_smul]; simp; /-> ⊢ |inner ℝ x t| ^ k * (|b.fn 0 0 x| * |↑↑w x|) * (↑k !)⁻¹ = |inner ℝ x t| ^ k / ↑k ! * (|b.fn 0 0 x| * |↑↑w x|) -/ ring
          _ ≤ _ := by gcongr)
      (.of_forall fun x => ((series _).mul_right _).summable)
      (by
        --> ⊢ Integrable (fun a => ∑' (n : ℕ), (‖t‖ * ‖a‖) ^ n / ↑n ! * ‖b.fn 0 0 a * ↑↑w a‖) volume
        simp only [((series _).mul_right _).tsum_eq]
        --> ⊢ Integrable (fun a => Real.exp (‖t‖ * ‖a‖) * ‖b.fn 0 0 a * ↑↑w a‖) volume
        refine ((b.fast_fn plain ‖t‖).integrable_mul (Lp.memLp w)).norm.congr (.of_forall fun x => ?_)
        --> x : Space  ⊢ (fun a => ‖((fun x => Real.exp (‖t‖ * ‖x‖) * b.fn 0 0 x) * ↑↑w) a‖) x = … x
        simp [mul_assoc])
      (.of_forall fun x => by
        --> x : Space
        --> ⊢ HasSum (fun n => (inner ℝ x t ^ n * (b.fn 0 0 x * ↑↑w x)) • (Complex.I ^ n / ↑n !)) ((b.fn 0 0 x * ↑↑w x) • …)
        rw [Complex.exp_eq_exp_ℂ]
        --> ⊢ HasSum … ((b.fn 0 0 x * ↑↑w x) • NormedSpace.exp (↑(inner ℝ x t) * Complex.I))
        refine ((NormedSpace.expSeries_div_hasSum_exp (inner ℝ x t * Complex.I)).const_smul (b.fn 0 0 x * w x)).congr_fun fun k => ?_
        --> k : ℕ
        --> ⊢ (inner ℝ x t ^ k * (b.fn 0 0 x * ↑↑w x)) • (Complex.I ^ k / ↑k !) = (b.fn 0 0 x * ↑↑w x) • ((↑(inner ℝ x t) * Complex.I) ^ k / ↑k !)
        simp; /-> ⊢ ↑(inner ℝ x t) ^ k * (↑(b.fn 0 0 x) * ↑(↑↑w x)) * (Complex.I ^ k / ↑k !) = ↑(b.fn 0 0 x) * ↑(↑↑w x) * … -/ ring)
    --> this : HasSum (fun n => ∫ (a : Space), (inner ℝ a t ^ n * (b.fn 0 0 a * ↑↑w a)) • (Complex.I ^ n / ↑n !)) (∫ (a : Space), (b.fn 0 0 a * ↑↑w a) • Complex.exp (↑(inner ℝ a t) * Complex.I))
    simp only [integral_smul_const, moments, zero_smul] at this
    --> this : HasSum (fun n => 0) (∫ (a : Space), (b.fn 0 0 a * ↑↑w a) • Complex.exp (↑(inner ℝ a t) * Complex.I))
    exact this.unique hasSum_zero
  --> zero : (fun x => b.fn 0 0 x * ↑↑w x) =ᵐ[volume] 0
  rw [Lp.eq_zero_iff_ae_eq_zero]
  --> ⊢ ↑↑w =ᵐ[volume] 0
  filter_upwards [zero] with x hx
  --> x : Space;  hx : b.fn 0 0 x * ↑↑w x = 0 x  ⊢ ↑↑w x = 0 x
  exact (mul_eq_zero.1 hx).resolve_left (by simp [fn, plain.f, herm_zero])

lemma parseval (plain : b.Plain) (u : V) : b.Full u := fun v => by
  --> ⊢ HasSum (fun i => (ip (b.e i.1 i.2)) u * (ip (b.e i.1 i.2)) v / b.nrm i.1 i.2) ((ip u) v)
  let f : ℕ × ℕ → L2 := fun i => (√(b.nrm i.1 i.2))⁻¹ • toL2 (b.e i.1 i.2)
  have sq : ∀ j n, (√(b.nrm j n))⁻¹ * (√(b.nrm j n))⁻¹ = (b.nrm j n)⁻¹ := fun j n => by
    --> j n : ℕ  ⊢ (√(b.nrm j n))⁻¹ * (√(b.nrm j n))⁻¹ = (b.nrm j n)⁻¹
    rw [← mul_inv, Real.mul_self_sqrt (b.nrm_pos j n).le]
  have on : Orthonormal ℝ f := orthonormal_iff_ite.2 fun i k => by
    --> i k : ℕ × ℕ  ⊢ inner ℝ (f i) (f k) = if i = k then 1 else 0
    simp only [f, real_inner_smul_left, real_inner_smul_right, ← ip_inner, orthogonal, ← Prod.ext_iff]
    --> ⊢ (√(b.nrm k.1 k.2))⁻¹ * ((√(b.nrm i.1 i.2))⁻¹ * if i = k then b.nrm i.1 i.2 else 0) = if i = k then 1 else 0
    split_ifs with h
    --> h : i = k  ⊢ (√(b.nrm k.1 k.2))⁻¹ * ((√(b.nrm i.1 i.2))⁻¹ * b.nrm i.1 i.2) = 1
    · rw [h, ← mul_assoc, sq, inv_mul_cancel₀ (b.nrm_pos _ _).ne']
    --> h : ¬i = k  ⊢ (√(b.nrm k.1 k.2))⁻¹ * ((√(b.nrm i.1 i.2))⁻¹ * 0) = 0
    · simp
  have dense : (Submodule.span ℝ (Set.range f))ᗮ = ⊥ := (Submodule.eq_bot_iff _).2 fun w hw =>
    b.complete plain w fun j n => by
      --> w : ↥L2;  hw : w ∈ (Submodule.span ℝ (Set.range f))ᗮ;  j n : ℕ  ⊢ inner ℝ (toL2 (b.e j n)) w = 0
      have := hw _ (Submodule.subset_span ⟨(j, n), rfl⟩)
      --> this : inner ℝ (f (j, n)) w = 0
      rw [real_inner_smul_left] at this
      --> this : (√(b.nrm (j, n).1 (j, n).2))⁻¹ * inner ℝ (toL2 (b.e (j, n).1 (j, n).2)) w = 0
      exact (mul_eq_zero.1 this).resolve_left (inv_pos.2 (Real.sqrt_pos.2 (b.nrm_pos j n))).ne'
  refine ((HilbertBasis.mkOfOrthogonalEqBot on dense).hasSum_inner_mul_inner (toL2 u) (toL2 v)).congr_fun fun i => ?_
  --> i : ℕ × ℕ
  --> ⊢ … = inner ℝ (toL2 u) ((HilbertBasis.mkOfOrthogonalEqBot on dense) i) * inner ℝ ((HilbertBasis.mkOfOrthogonalEqBot on dense) i) (toL2 v)
  simp only [HilbertBasis.coe_mkOfOrthogonalEqBot, f, real_inner_smul_left, real_inner_smul_right, ← ip_inner]
  --> ⊢ … = (√(b.nrm i.1 i.2))⁻¹ * (ip u) (b.e i.1 i.2) * ((√(b.nrm i.1 i.2))⁻¹ * (ip (b.e i.1 i.2)) v)
  rw [div_eq_mul_inv, ← sq, ip_comm u]; /-> ⊢ … * ((√(b.nrm i.1 i.2))⁻¹ * (√(b.nrm i.1 i.2))⁻¹) = (√(b.nrm i.1 i.2))⁻¹ * (ip (b.e i.1 i.2)) u * … -/ ring

/-- The oscillator that the basis diagonalises. -/
def Osc : V →ₗ[ℝ] V :=
  Kin + (hbar ^ 2 / (8 * b.sx ^ 2)) • (X 0 ∘ₗ X 0) + (hbar ^ 2 / (8 * b.sy ^ 2)) • (b.Y ∘ₗ b.Y)

lemma Y_apply (plain : b.Plain) (u : V) (x : Space) : (b.Y u).1 x = (x 1 - b.y0) * u.1 x := by
  simp [Y, plain.s1, plain.s2, sub_mul]

lemma Osc_apply (plain : b.Plain) (u : V) (x : Space) : (b.Osc u).1 x = (H u).1 x +
    (hbar ^ 2 / (8 * b.sx ^ 2) * x 0 ^ 2 + hbar ^ 2 / (8 * b.sy ^ 2) * (x 1 - b.y0) ^ 2 - potential x) * u.1 x := by
  simp [Osc, H, b.Y_apply plain]; /-> ⊢ ↑(Kin u) x + hbar ^ 2 / (8 * b.sx ^ 2) * (x.ofLp 0 * (x.ofLp 0 * ↑u x)) + hbar ^ 2 / (8 * b.sy ^ 2) * ((x.ofLp 1 - b.y0) * ((x.ofLp 1 - b.y0) * ↑u x)) = ↑(Kin u) x + potential x * ↑u x + … -/ ring

lemma e_Osc (plain : b.Plain) (j n : ℕ) (u : V) : ip (b.e j n) (b.Osc u) =
    (hbar ^ 2 / (4 * b.sx) * (2 * j + 1) + hbar ^ 2 / (4 * b.sy) * (2 * n + 1)) * ip (b.e j n) u := by
  have := b.hx; have := b.hy
  --> this✝ : 0 < b.sx;  this : 0 < b.sy
  simp only [Osc, Kin, LinearMap.add_apply, LinearMap.smul_apply, LinearMap.comp_apply, map_add, map_smul,
    smul_eq_mul, e_X, e_Y, e_D0, e_D1, plain.s1, mul_zero, zero_mul, add_zero]
  rcases j with _ | j <;> rcases n with _ | n <;> simp only [Nat.add_sub_cancel] <;> push_cast <;> field_simp <;> ring

/-- `x P + P x`, where `P` differentiates in `x` at fixed `Y`. -/
def K (u : V) : V := X 0 (D 0 u) + D 0 (X 0 u) - (4 * b.s1) • X 0 (X 0 (D 1 u))

lemma e_K (j n : ℕ) (u : V) : ip (b.e j n) (b.K u) =
    ip (b.e (j + 1 + 1) n) u / b.sx - b.sx * j * (j - 1) * ip (b.e (j - 1 - 1) n) u := by
  have := b.hx
  --> this : 0 < b.sx
  simp only [K, map_add, map_sub, map_smul, smul_eq_mul, e_X, e_D0, D1_X0]
  rcases j with _ | j <;> simp only [Nat.add_sub_cancel] <;> push_cast <;> field_simp <;> ring

lemma e_Kin (j n : ℕ) (u : V) : ip (b.e j n) (Kin u) = hbar ^ 2 / (4 * b.sx) * (2 * j + 1) * ip (b.e j n) u
    - hbar ^ 2 / (8 * b.sx ^ 2) * ip (b.e j n) (X 0 (X 0 u)) - hbar ^ 2 * b.s1 * ip (b.e j n) (D 1 (b.K u))
    - 2 * hbar ^ 2 * b.s1 ^ 2 * ip (b.e j n) (D 1 (D 1 (X 0 (X 0 u)))) - hbar ^ 2 / 2 * ip (b.e j n) (D 1 (D 1 u)) := by
  have := b.hx; have := b.hy
  --> this✝ : 0 < b.sx;  this : 0 < b.sy
  simp only [Kin, LinearMap.add_apply, LinearMap.smul_apply, LinearMap.comp_apply, map_add, map_smul,
    smul_eq_mul, e_X, e_K, e_D0, e_D1]
  rcases j with _ | j <;> simp only [Nat.add_sub_cancel] <;> push_cast <;> field_simp <;> ring

/-- The coefficients of parity `p`, with row `m + 2` for basis state `m`, scaled by `T`. -/
def C (T : ℝ) (p m n : ℕ) : V →ₗ[ℝ] ℝ :=
  match m with
  | 0 | 1 => 0
  | m + 2 => ((b.sx * T) ^ m * (2 * m + p)!)⁻¹ • ip (b.e (2 * m + p) n)

variable {T : ℝ} {p : ℕ}

@[simp] lemma C_zero (n : ℕ) (u : V) : b.C T p 0 n u = 0 := rfl
@[simp] lemma C_one (n : ℕ) (u : V) : b.C T p 1 n u = 0 := rfl
lemma C_two (m n : ℕ) (u : V) :
    b.C T p (m + 2) n u = ((b.sx * T) ^ m * (2 * m + p)!)⁻¹ * ip (b.e (2 * m + p) n) u := rfl

lemma C_Osc (plain : b.Plain) (m n : ℕ) (u : V) : b.C T p (m + 2) n (b.Osc u) =
    (hbar ^ 2 / (4 * b.sx) * (2 * (2 * m + p) + 1) + hbar ^ 2 / (4 * b.sy) * (2 * n + 1)) * b.C T p (m + 2) n u := by
  simp only [C_two, b.e_Osc plain]; push_cast; /-> ⊢ ((b.sx * T) ^ m * ↑(2 * m + p)!)⁻¹ * (… * (ip (b.e (2 * m + p) n)) u) = (hbar ^ 2 / (4 * b.sx) * (2 * (2 * ↑m + ↑p) + 1) + hbar ^ 2 / (4 * b.sy) * (2 * ↑n + 1)) * (((b.sx * T) ^ m * ↑(2 * m + p)!)⁻¹ * (ip (b.e (2 * m + p) n)) u) -/ ring

lemma C_Y (m n : ℕ) (u : V) : b.C T p m n (b.Y u) = b.C T p m (n + 1) u + b.sy * n * b.C T p m (n - 1) u := by
  rcases m with _ | _ | m
  --> ⊢ (b.C T p 0 n) (b.Y u) = (b.C T p 0 (n + 1)) u + b.sy * ↑n * (b.C T p 0 (n - 1)) u
  · simp
  --> ⊢ (b.C T p (0 + 1) n) (b.Y u) = (b.C T p (0 + 1) (n + 1)) u + b.sy * ↑n * (b.C T p (0 + 1) (n - 1)) u
  · simp
  --> ⊢ (b.C T p (m + 1 + 1) n) (b.Y u) = (b.C T p (m + 1 + 1) (n + 1)) u + b.sy * ↑n * (b.C T p (m + 1 + 1) (n - 1)) u
  · simp only [C_two, e_Y]; /-> ⊢ ((b.sx * T) ^ m * ↑(2 * m + p)!)⁻¹ * ((ip (b.e (2 * m + p) (n + 1))) u + b.sy * ↑n * (ip (b.e (2 * m + p) (n - 1))) u) = ((b.sx * T) ^ m * ↑(2 * m + p)!)⁻¹ * (ip (b.e (2 * m + p) (n + 1))) u + b.sy * ↑n * (((b.sx * T) ^ m * ↑(2 * m + p)!)⁻¹ * (ip (b.e (2 * m + p) (n - 1))) u) -/ ring

lemma C_D (m n : ℕ) (u : V) :
    b.C T p m n (D 1 u) = b.C T p m (n + 1) u / (2 * b.sy) - n / 2 * b.C T p m (n - 1) u := by
  rcases m with _ | _ | m
  --> ⊢ (b.C T p 0 n) ((D 1) u) = (b.C T p 0 (n + 1)) u / (2 * b.sy) - ↑n / 2 * (b.C T p 0 (n - 1)) u
  · simp
  --> ⊢ (b.C T p (0 + 1) n) ((D 1) u) = (b.C T p (0 + 1) (n + 1)) u / (2 * b.sy) - ↑n / 2 * (b.C T p (0 + 1) (n - 1)) u
  · simp
  --> ⊢ (b.C T p (m + 1 + 1) n) ((D 1) u) = (b.C T p (m + 1 + 1) (n + 1)) u / (2 * b.sy) - ↑n / 2 * (b.C T p (m + 1 + 1) (n - 1)) u
  · simp only [C_two, e_D1]; /-> ⊢ ((b.sx * T) ^ m * ↑(2 * m + p)!)⁻¹ * ((ip (b.e (2 * m + p) (n + 1))) u / (2 * b.sy) - ↑n / 2 * (ip (b.e (2 * m + p) (n - 1))) u) = ((b.sx * T) ^ m * ↑(2 * m + p)!)⁻¹ * (ip (b.e (2 * m + p) (n + 1))) u / (2 * b.sy) - ↑n / 2 * (((b.sx * T) ^ m * ↑(2 * m + p)!)⁻¹ * (ip (b.e (2 * m + p) (n - 1))) u) -/ ring

lemma C_K (hT : 0 < T) (hp : p < 2) (m n : ℕ) (u : V) : b.C T p (m + 2) n (T • b.K u) =
    T ^ 2 * (2 * m + p + 1) * (2 * m + p + 2) * b.C T p (m + 3) n u - b.C T p (m + 1) n u := by
  have := b.hx
  --> this : 0 < b.sx
  rcases m with _ | m
  --> ⊢ (b.C T p (0 + 2) n) (T • b.K u) = T ^ 2 * (2 * ↑0 + ↑p + 1) * (2 * ↑0 + ↑p + 2) * (b.C T p (0 + 3) n) u - (b.C T p (0 + 1) n) u
  · rw [C_two, C_two]
    --> ⊢ ((b.sx * T) ^ 0 * ↑(2 * 0 + p)!)⁻¹ * (ip (b.e (2 * 0 + p) n)) (T • b.K u) = … * (((b.sx * T) ^ 1 * ↑(2 * 1 + p)!)⁻¹ * (ip (b.e (2 * 1 + p) n)) u) - (b.C T p (0 + 1) n) u
    interval_cases p <;> simp [e_K, Nat.factorial] <;> field_simp; /-> hp : 1 < 2  ⊢ (ip (b.e 3 n)) u * 6 = (ip (b.e 3 n)) u * (1 + 1) * (1 + 2) -/ ring
  --> ⊢ (b.C T p (m + 1 + 2) n) (T • b.K u) = T ^ 2 * (2 * ↑(m + 1) + ↑p + 1) * (2 * ↑(m + 1) + ↑p + 2) * (b.C T p (m + 1 + 3) n) u - (b.C T p (m + 1 + 1) n) u
  · rw [C_two, C_two, C_two]
    --> ⊢ ((b.sx * T) ^ (m + 1) * ↑(2 * (m + 1) + p)!)⁻¹ * (ip (b.e (2 * (m + 1) + p) n)) (T • b.K u) = … * (((b.sx * T) ^ (m + 2) * ↑(2 * (m + 2) + p)!)⁻¹ * (ip (b.e (2 * (m + 2) + p) n)) u) - ((b.sx * T) ^ m * ↑(2 * m + p)!)⁻¹ * (ip (b.e (2 * m + p) n)) u
    simp only [show 2 * (m + 1) + p = 2 * m + p + 1 + 1 by ring, show 2 * (m + 2) + p = 2 * m + p + 1 + 1 + 1 + 1 by ring,
      map_smul, smul_eq_mul, e_K, Nat.add_sub_cancel, Nat.factorial_succ]
    push_cast; field_simp; ring

lemma C_XX (hT : 0 < T) (hp : p < 2) (m n : ℕ) (u : V) : b.C T p (m + 1) n (X 0 (X 0 u)) =
    b.sx / T * (b.C T p m n u + T * (2 * (2 * m + p) - 3) * b.C T p (m + 1) n u
      + T ^ 2 * (2 * m + p - 1) * (2 * m + p) * b.C T p (m + 2) n u) := by
  have := b.hx
  --> this : 0 < b.sx
  rcases m with _ | _ | m
  --> ⊢ (b.C T p (0 + 1) n) ((X 0) ((X 0) u)) = b.sx / T * ((b.C T p 0 n) u + T * (2 * (2 * ↑0 + ↑p) - 3) * (b.C T p (0 + 1) n) u + T ^ 2 * (2 * ↑0 + ↑p - 1) * (2 * ↑0 + ↑p) * (b.C T p (0 + 2) n) u)
  · interval_cases p <;> simp
  --> ⊢ (b.C T p (0 + 1 + 1) n) ((X 0) ((X 0) u)) = b.sx / T * ((b.C T p (0 + 1) n) u + T * (2 * (2 * ↑(0 + 1) + ↑p) - 3) * (b.C T p (0 + 1 + 1) n) u + T ^ 2 * (2 * ↑(0 + 1) + ↑p - 1) * (2 * ↑(0 + 1) + ↑p) * (b.C T p (0 + 1 + 2) n) u)
  · rw [C_two, C_two, C_two]
    --> ⊢ ((b.sx * T) ^ 0 * ↑(2 * 0 + p)!)⁻¹ * (ip (b.e (2 * 0 + p) n)) ((X 0) ((X 0) u)) = b.sx / T * ((b.C T p (0 + 1) n) u + T * (2 * (2 * ↑(0 + 1) + ↑p) - 3) * (((b.sx * T) ^ 0 * ↑(2 * 0 + p)!)⁻¹ * (ip (b.e (2 * 0 + p) n)) u) + … * (((b.sx * T) ^ 1 * ↑(2 * 1 + p)!)⁻¹ * (ip (b.e (2 * 1 + p) n)) u))
    interval_cases p <;> simp [e_X, Nat.factorial] <;> field_simp <;> ring
  --> ⊢ (b.C T p (m + 1 + 1 + 1) n) ((X 0) ((X 0) u)) = b.sx / T * ((b.C T p (m + 1 + 1) n) u + T * (2 * (2 * ↑(m + 1 + 1) + ↑p) - 3) * (b.C T p (m + 1 + 1 + 1) n) u + T ^ 2 * (2 * ↑(m + 1 + 1) + ↑p - 1) * (2 * ↑(m + 1 + 1) + ↑p) * (b.C T p (m + 1 + 1 + 2) n) u)
  · rw [C_two, C_two, C_two, C_two]
    --> ⊢ ((b.sx * T) ^ (m + 1) * ↑(2 * (m + 1) + p)!)⁻¹ * (ip (b.e (2 * (m + 1) + p) n)) ((X 0) ((X 0) u)) = b.sx / T * (((b.sx * T) ^ m * ↑(2 * m + p)!)⁻¹ * (ip (b.e (2 * m + p) n)) u + … * (((b.sx * T) ^ (m + 1) * ↑(2 * (m + 1) + p)!)⁻¹ * (ip (b.e (2 * (m + 1) + p) n)) u) + … * (((b.sx * T) ^ (m + 2) * ↑(2 * (m + 2) + p)!)⁻¹ * (ip (b.e (2 * (m + 2) + p) n)) u))
    simp only [show 2 * (m + 1) + p = 2 * m + p + 1 + 1 by ring, show 2 * (m + 1 + 1) + p = 2 * m + p + 1 + 1 + 1 + 1 by ring,
      e_X, Nat.add_sub_cancel, Nat.factorial_succ]
    push_cast; field_simp; ring

def weight (T : ℝ) (p m n : ℕ) : ℝ := T ^ (2 * m) * (2 * m + p)! / (b.sy ^ n * n !)

lemma weight_pos (hT : 0 < T) (m n : ℕ) : 0 < b.weight T p m n := by have := b.hy; unfold weight; /-> this : 0 < b.sy  ⊢ 0 < T ^ (2 * m) * ↑(2 * m + p)! / (b.sy ^ n * ↑n !) -/ positivity

def scale (p : ℕ) : ℝ := b.Z * b.sx ^ p
lemma scale_pos (p : ℕ) : 0 < b.scale p := mul_pos b.Z_pos (pow_pos b.hx p)

lemma hasSum_C (hT : 0 < T) (hp : p < 2) {u : V} (full : b.Full u) (hu : Par ((-1) ^ p) u) (v : V) :
    HasSum (fun i : ℕ × ℕ => b.weight T p i.1 i.2 * (b.C T p (i.1 + 2) i.2 u * b.C T p (i.1 + 2) i.2 v))
      (b.scale p * ip u v) := by
  have inj : Function.Injective fun i : ℕ × ℕ => (2 * i.1 + p, i.2) := fun i k h => by
    --> i k : ℕ × ℕ;  h : (fun i => (2 * i.1 + p, i.2)) i = (fun i => (2 * i.1 + p, i.2)) k  ⊢ i = k
    simp only [Prod.ext_iff] at h ⊢; /-> h : 2 * i.1 + p = 2 * k.1 + p ∧ i.2 = k.2  ⊢ i.1 = k.1 ∧ i.2 = k.2 -/ omega
  have := b.hx; have := b.hy; have := b.Z_pos
  --> this✝¹ : 0 < b.sx;  this✝ : 0 < b.sy;  this : 0 < b.Z
  refine (((inj.hasSum_iff fun i hi => ?_).2 (full v)).mul_left (b.scale p)).congr_fun fun i => ?_
  --> i : ℕ × ℕ;  hi : i ∉ Set.range fun i => (2 * i.1 + p, i.2)
  --> ⊢ (ip (b.e i.1 i.2)) u * (ip (b.e i.1 i.2)) v / b.nrm i.1 i.2 = 0
  · have odd : Odd (i.1 + p) := by
      rw [Nat.odd_iff]; by_contra h
      --> h : ¬(i.1 + p) % 2 = 1  ⊢ False
      exact hi ⟨(i.1 / 2, i.2), Prod.ext (by simp only; omega) rfl⟩
    simp [(b.par_e i.1 i.2).orthogonal hu (by rw [← pow_add, odd.neg_one_pow])]
  --> i : ℕ × ℕ
  --> ⊢ … = b.scale p * ((fun i => (ip (b.e i.1 i.2)) u * (ip (b.e i.1 i.2)) v / b.nrm i.1 i.2) ∘ fun i => (2 * i.1 + p, i.2)) i
  · simp only [weight, C_two, scale, nrm, Function.comp]; field_simp; /-> ⊢ T ^ (2 * i.1) * (ip (b.e (2 * i.1 + p) i.2)) u * (ip (b.e (2 * i.1 + p) i.2)) v * b.sx ^ (2 * i.1 + p) = ((b.sx * T) ^ i.1) ^ 2 * (ip (b.e (2 * i.1 + p) i.2)) u * (ip (b.e (2 * i.1 + p) i.2)) v * b.sx ^ p -/ ring

lemma exists_C (hT : 0 < T) (p M N : ℕ) (c : ℕ → ℕ → ℝ) (h : ∀ m n, m < 2 ∨ M + 2 ≤ m ∨ N ≤ n → c m n = 0) :
    ∃ u ∈ b.Span, Par ((-1) ^ p) u ∧ ∀ m n, b.C T p m n u = c m n := by
  refine ⟨∑ i ∈ Finset.range M ×ˢ Finset.range N,
    ((b.sx * T) ^ i.1 * (2 * i.1 + p)! * c (i.1 + 2) i.2 / b.nrm (2 * i.1 + p) i.2) • b.e (2 * i.1 + p) i.2,
    sum_mem fun i _ => b.Span.smul_mem _ (b.e_mem _ _), ?_, fun m n => ?_⟩
  --> ⊢ Par ((-1) ^ p) (∑ i ∈ Finset.range M ×ˢ Finset.range N, ((b.sx * T) ^ i.1 * ↑(2 * i.1 + p)! * c (i.1 + 2) i.2 / b.nrm (2 * i.1 + p) i.2) • b.e (2 * i.1 + p) i.2)
  · refine Finset.sum_induction _ (Par _) (fun _ _ => Par.add) (fun x => by simp) fun i _ => Par.smul ?_ _
    --> i : ℕ × ℕ;  x✝ : i ∈ Finset.range M ×ˢ Finset.range N  ⊢ Par ((-1) ^ p) (b.e (2 * i.1 + p) i.2)
    simpa [pow_add] using b.par_e (2 * i.1 + p) i.2
  --> m n : ℕ
  --> ⊢ (b.C T p m n) (∑ i ∈ Finset.range M ×ˢ Finset.range N, ((b.sx * T) ^ i.1 * ↑(2 * i.1 + p)! * c (i.1 + 2) i.2 / b.nrm (2 * i.1 + p) i.2) • b.e (2 * i.1 + p) i.2) = c m n
  · rcases m with _ | _ | m
    --> ⊢ (b.C T p 0 n) … = c 0 n
    · simp [h 0 n]
    --> ⊢ (b.C T p (0 + 1) n) … = c (0 + 1) n
    · simp [h 1 n]
    --> ⊢ (b.C T p (m + 1 + 1) n) … = c (m + 1 + 1) n
    · have same : ∀ i : ℕ × ℕ, (2 * m + p = 2 * i.1 + p ∧ n = i.2) ↔ (m, n) = i := fun i => by simp [Prod.ext_iff]
      have := b.hx; have := b.nrm_pos (2 * m + p) n
      --> this✝ : 0 < b.sx;  this : 0 < b.nrm (2 * m + p) n
      rw [C_two]
      --> ⊢ ((b.sx * T) ^ m * ↑(2 * m + p)!)⁻¹ * (ip (b.e (2 * m + p) n)) … = c (m + 1 + 1) n
      simp only [map_sum, map_smul, orthogonal, same, smul_eq_mul, mul_ite, mul_zero, Finset.sum_ite_eq]
      --> ⊢ (if (m, n) ∈ Finset.range M ×ˢ Finset.range N then ((b.sx * T) ^ m * ↑(2 * m + p)!)⁻¹ * ((b.sx * T) ^ m * ↑(2 * m + p)! * c (m + 2) n / b.nrm (2 * m + p) n * b.nrm (2 * m + p) n) else 0) = c (m + 1 + 1) n
      split_ifs with mem
      --> mem : (m, n) ∈ Finset.range M ×ˢ Finset.range N  ⊢ … = c (m + 1 + 1) n
      · field_simp
      --> mem : (m, n) ∉ Finset.range M ×ˢ Finset.range N  ⊢ 0 = c (m + 1 + 1) n
      · exact (h _ _ (by simp at mem; omega)).symm

end Shape

/-! ## Temple's inequality -/

/-- At most one energy of parity `s` is below `β`. -/
def Second (s β : ℝ) : Prop := ∃ ℓ : V →ₗ[ℝ] ℝ, ∀ u, Par s u → ℓ u = 0 → β * ip u u ≤ ip u (H u)

lemma ip_H (u v : V) : ip u (H v) = ip (H u) v := by
  have : ip u (Pot v) = ip (Pot u) v := by simp only [ip_eq, Pot_apply]; congr 1; funext x; /-> x : Space  ⊢ ↑u x * (potential x * ↑v x) = potential x * ↑u x * ↑v x -/ ring
  simp [H, Kin, ip_D, this]

theorem temple {s β Λ E n₀ n₁ n₂ down up k : ℝ} (second : Second s β) (hΛ : 0 < Λ) (hk : 0 < k) {f : V} (par : Par s f)
    (h0 : n₀ ≤ k * ip f f) (h1 : |k * ip f (Λ • H f - E • f)| ≤ n₁)
    (h2 : k * ip (Λ • H f - E • f) (Λ • H f - E • f) ≤ n₂)
    (hγ : 0 < Λ * β - E) (hd : 0 ≤ down) (below : n₁ < (Λ * β - E) * n₀)
    (hdown : n₂ + (Λ * β - E) * n₁ ≤ down * ((Λ * β - E) * n₀ - n₁)) (hup : n₁ < up * n₀) :
    Encloses s ((E - down) / Λ) ((E + up) / Λ) := by
  obtain ⟨ℓ, hℓ⟩ := second
  --> ℓ : ↥V →ₗ[ℝ] ℝ;  hℓ : ∀ (u : ↥V), Par s u → ℓ u = 0 → β * (ip u) u ≤ (ip u) (H u)
  obtain ⟨h1a, h1b⟩ := abs_le.1 h1
  --> h1a : -n₁ ≤ k * (ip f) (Λ • H f - E • f);  h1b : k * (ip f) (Λ • H f - E • f) ≤ n₁
  have n0 : 0 < n₀ := pos_of_mul_pos_right (by linarith) hγ.le
  have up0 : 0 < up := pos_of_mul_pos_left (by linarith) n0.le
  refine ⟨fun ψ hψ => ?_, f, par, ?_⟩
  swap
  --> ⊢ (ip f) (H f) < (E + up) / Λ * (ip f) f
  · simp only [map_sub, map_smul, smul_eq_mul] at h1b
    --> h1b : k * (Λ * (ip f) (H f) - E * (ip f) f) ≤ n₁
    rw [div_mul_eq_mul_div, lt_div_iff₀ hΛ]
    --> ⊢ (ip f) (H f) * Λ < (E + up) * (ip f) f
    refine lt_of_mul_lt_mul_left ?_ hk.le
    --> ⊢ k * ((ip f) (H f) * Λ) < k * ((E + up) * (ip f) f)
    linarith [mul_le_mul_of_nonneg_left h0 up0.le]
  --> ψ : ↥V;  hψ : Par s ψ  ⊢ (E - down) / Λ * (ip ψ) ψ ≤ (ip ψ) (H ψ)
  obtain ⟨γ, eγ⟩ : ∃ γ, γ = Λ * β - E := ⟨_, rfl⟩
  obtain ⟨r, er⟩ : ∃ r, r = Λ • H f - E • f := ⟨_, rfl⟩
  obtain ⟨A, eA⟩ : ∃ A : V →ₗ[ℝ] V, ∀ u, A u = Λ • H u - (Λ * β) • u := ⟨Λ • H - (Λ * β) • LinearMap.id, fun _ => rfl⟩
  rw [← eγ] at hγ below hdown
  --> hdown : n₂ + γ * n₁ ≤ down * (γ * n₀ - n₁);  below : n₁ < γ * n₀;  hγ : 0 < γ
  rw [← er] at h1a h1b h2
  --> h2 : k * (ip r) r ≤ n₂;  h1b : k * (ip f) r ≤ n₁;  h1a : -n₁ ≤ k * (ip f) r
  have Af : A f = r - γ • f := by rw [eA, er, eγ]; /-> ⊢ Λ • H f - (Λ * β) • f = Λ • H f - E • f - (Λ * β - E) • f -/ module
  have pos : ∀ u, Par s u → ℓ u = 0 → 0 ≤ ip u (A u) := fun u hu h => by
    --> u : ↥V;  hu : Par s u;  h : ℓ u = 0  ⊢ 0 ≤ (ip u) (A u)
    simp only [eA, map_sub, map_smul, smul_eq_mul]
    --> ⊢ 0 ≤ Λ * (ip u) (H u) - Λ * β * (ip u) u
    linarith [mul_le_mul_of_nonneg_left (hℓ u hu h) hΛ.le]
  have h0' := mul_le_mul_of_nonneg_left h0 hγ.le
  --> h0' : γ * n₀ ≤ γ * (k * (ip f) f)
  have neg : ip f (A f) < 0 := by
    refine neg_of_mul_neg_right ?_ hk.le
    --> ⊢ k * (ip f) (A f) < 0
    simp only [Af, map_sub, map_smul, smul_eq_mul]; /-> ⊢ k * ((ip f) r - γ * (ip f) f) < 0 -/ linarith
  have small : ip (A f) (A f) ≤ -(γ + down) * ip f (A f) := by
    refine le_of_mul_le_mul_left ?_ hk
    --> ⊢ k * (ip (A f)) (A f) ≤ k * (-(γ + down) * (ip f) (A f))
    simp only [Af, map_sub, map_smul, smul_eq_mul, LinearMap.sub_apply, LinearMap.smul_apply, ip_comm r f]
    --> ⊢ k * ((ip r) r - γ * (ip f) r - γ * ((ip f) r - γ * (ip f) f)) ≤ k * (-(γ + down) * ((ip f) r - γ * (ip f) f))
    linarith [mul_le_mul_of_nonneg_left h0' hd, mul_le_mul_of_nonneg_left h1b hd, mul_le_mul_of_nonneg_left h1a hγ.le]
  have ne : ℓ f ≠ 0 := fun h => (pos f par h).not_gt neg
  obtain ⟨t, ht⟩ : ∃ t : ℝ, ℓ (ψ - t • f) = 0 := ⟨ℓ ψ / ℓ f, by simp [ne]⟩
  have μ : 0 < γ + down := by linarith
  have p1 := mul_nonneg μ.le (pos _ (hψ.sub (par.smul t)) ht)
  --> p1 : 0 ≤ (γ + down) * (ip (ψ - t • f)) (A (ψ - t • f))
  have p2 := ip_nonneg ((γ + down) • ψ + t • A f)
  --> p2 : 0 ≤ (ip ((γ + down) • ψ + t • A f)) ((γ + down) • ψ + t • A f)
  have p3 := mul_le_mul_of_nonneg_left small (sq_nonneg t)
  --> p3 : t ^ 2 * (ip (A f)) (A f) ≤ t ^ 2 * (-(γ + down) * (ip f) (A f))
  have symm : ip f (A ψ) = ip ψ (A f) := by
    simp only [eA, map_sub, map_smul]; /-> ⊢ Λ • (ip f) (H ψ) - (Λ * β) • (ip f) ψ = Λ • (ip ψ) (H f) - (Λ * β) • (ip ψ) f -/ rw [ip_H, ip_comm _ ψ, ip_comm f ψ]
  simp only [map_sub, map_add, map_smul, smul_eq_mul, LinearMap.sub_apply, LinearMap.add_apply,
    LinearMap.smul_apply, symm, ip_comm (A f) ψ] at p1 p2
  --> p1 : 0 ≤ (γ + down) * ((ip ψ) (A ψ) - t * (ip ψ) (A f) - t * ((ip ψ) (A f) - t * (ip f) (A f)))
  --> p2 : 0 ≤ (γ + down) * ((γ + down) * (ip ψ) ψ + t * (ip ψ) (A f)) + t * ((γ + down) * (ip ψ) (A f) + t * (ip (A f)) (A f))
  have : 0 ≤ ip ψ (A ψ) + (γ + down) * ip ψ ψ := nonneg_of_mul_nonneg_right (by linarith) μ
  simp only [eA, eγ, map_sub, map_smul, smul_eq_mul] at this
  --> this : 0 ≤ Λ * (ip ψ) (H ψ) - Λ * β * (ip ψ) ψ + (Λ * β - E + down) * (ip ψ) ψ
  rw [div_mul_eq_mul_div, div_le_iff₀ hΛ]; /-> ⊢ (E - down) * (ip ψ) ψ ≤ (ip ψ) (H ψ) * Λ -/ linarith

end Well
end

/-! # The second energy of each parity is at least `beta p`

`H` is an oscillator plus `glam B²`. By Parseval's identity both are sums of squares of coefficients. Those outside a
finite block are nonnegative, and the block is checked numerically. -/

noncomputable section
namespace Well
open Numerics Finset

lemma sum_blocks (f : ℕ → ℝ) (N M : ℕ) : ∑ i ∈ range (N * M), f i = ∑ n ∈ range N, ∑ m ∈ range M, f (n * M + m) := by
  induction N with
  | zero => simp
  | succ N ih => rw [Nat.succ_mul, sum_range_add, ih, sum_range_succ]

lemma GM_pos : 0 < GM := by decide
lemma gsx_pos : 0 < gsx := by norm_num [gsx]
lemma gsy2_pos : 0 < gsy2 := by norm_num [gsy2]
lemma gsy_pos : 0 < gsy := Real.sqrt_pos.2 gsy2_pos
lemma glam_pos : 0 < glam := by norm_num [glam]
lemma hb_eq : hb = hbar := by norm_num [hb, hbar]

lemma potential_split (x : Space) : potential x = hbar ^ 2 / (8 * gsx ^ 2) * x 0 ^ 2 + hbar ^ 2 / (8 * gsy ^ 2) * (x 1 - gy0) ^ 2
    - gdrop + glam * (x 0 ^ 2 + gkappa * (x 1 - gy0) + gb0) ^ 2 := by
  rw [gsy, Real.sq_sqrt gsy2_pos.le]
  --> ⊢ potential x = … + hbar ^ 2 / (8 * gsy2) * (x.ofLp 1 - gy0) ^ 2 - gdrop + …
  unfold potential hbar frequency coupling gsx gsy2 gy0 gdrop glam gkappa gb0
  --> ⊢ (x.ofLp 0 ^ 2 - 1) ^ 2 / 8 + (0.5 * x.ofLp 1 + 0.8 * (x.ofLp 0 ^ 2 - 1)) ^ 2 / 2 = 0.1 ^ 2 / (8 * (1 / 8) ^ 2) * x.ofLp 0 ^ 2 + 0.1 ^ 2 / (8 * (89 / 2500)) * (x.ofLp 1 - -64 / 125) ^ 2 - 58 / 625 + 89 / 200 * (x.ofLp 0 ^ 2 + 40 / 89 * (x.ofLp 1 - -64 / 125) + -33 / 25) ^ 2
  ring

abbrev gapShape : Shape := ⟨gsx, gsy, gy0, 0, 0, herm gsy, gsx_pos, gsy_pos, herm_family gsy_pos⟩
lemma plain : gapShape.Plain := ⟨rfl, rfl, rfl⟩

lemma index_mod {m : ℕ} (h : m < GM) (n : ℕ) : (n * GM + m) % GM = m := Nat.mul_add_mod_of_lt h
lemma index_div {m : ℕ} (h : m < GM) (n : ℕ) : (n * GM + m) / GM = n := by
  rw [add_comm, Nat.add_mul_div_right _ _ GM_pos, Nat.div_eq_of_lt h, zero_add]

lemma gram_eq (p i k : ℕ) :
    Numerics.gram p i k = ∑ j ∈ range (GM - 1) ×ˢ range (GN - 1), gweight p j.1 j.2 * brow p j.1 j.2 i * brow p j.1 j.2 k := by
  have zero : ∀ m n, touches m n i = 0 ∨ touches m n k = 0 → gweight p m n * brow p m n i * brow p m n k = 0 := by
    have : ∀ m n i, touches m n i = 0 → brow p m n i = 0 := fun m n i h => by
      --> m n : ℕ;  h : touches m n i = 0  ⊢ brow p m n i = 0
      simp only [touches, ite_eq_right_iff, one_ne_zero, imp_false, not_or] at h
      --> h : ¬i = n * GM + (m - 1) ∧ ¬i = n * GM + m ∧ ¬i = n * GM + (m + 1) ∧ ¬i = (n + 1) * GM + m ∧ ¬i = (n - 1) * GM + m
      simp only [brow, hit, h, if_false, add_zero]
    rintro m n (h | h) <;> simp [this _ _ _ h]
  rw [Numerics.gram, sum_product]
  --> ⊢ (if i + 2 * GM < k ∨ k + 2 * GM < i then 0 else ∑ m ∈ range (GM - 1), ∑ n ∈ range (GN - 1), if touches m n i = 0 ∨ touches m n k = 0 then 0 else gweight p m n * brow p m n i * brow p m n k) = ∑ x ∈ range (GM - 1), ∑ y ∈ range (GN - 1), gweight p (x, y).1 (x, y).2 * brow p (x, y).1 (x, y).2 i * brow p (x, y).1 (x, y).2 k
  split_ifs with far
  --> far : i + 2 * GM < k ∨ k + 2 * GM < i
  --> ⊢ 0 = ∑ x ∈ range (GM - 1), ∑ y ∈ range (GN - 1), gweight p (x, y).1 (x, y).2 * brow p (x, y).1 (x, y).2 i * brow p (x, y).1 (x, y).2 k
  · refine (sum_eq_zero fun m _ => sum_eq_zero fun n _ => zero m n ?_).symm
    --> m : ℕ;  x✝¹ : m ∈ range (GM - 1);  n : ℕ;  x✝ : n ∈ range (GN - 1)
    --> ⊢ touches m n i = 0 ∨ touches m n k = 0
    have := GM_pos
    --> this : 0 < GM
    simp only [touches, ite_eq_right_iff, one_ne_zero, imp_false, Nat.add_mul, Nat.sub_mul, one_mul]
    --> ⊢ ¬(i = n * GM + (m - 1) ∨ i = n * GM + m ∨ i = n * GM + (m + 1) ∨ i = n * GM + GM + m ∨ i = n * GM - GM + m) ∨ ¬(k = n * GM + (m - 1) ∨ k = n * GM + m ∨ k = n * GM + (m + 1) ∨ k = n * GM + GM + m ∨ k = n * GM - GM + m)
    omega
  --> far : ¬(i + 2 * GM < k ∨ k + 2 * GM < i)  ⊢ (∑ m ∈ range (GM - 1), …) = …
  · exact sum_congr rfl fun m _ => sum_congr rfl fun n _ => ite_eq_right_iff.2 fun h => (zero m n h).symm

lemma block (p : ℕ) (h : psd (GN * GM) fun i k => gentry p i k + gvector p i * gvector p k) (x : ℕ → ℝ)
    (hx : ∑ i ∈ range (GN * GM), gvector p i * x i = 0) :
    0 ≤ ∑ i ∈ range (GN * GM), gweight p (i % GM) (i / GM) * glevel p (i % GM) (i / GM) * x i ^ 2 +
      glam * ∑ j ∈ range (GM - 1) ×ˢ range (GN - 1), gweight p j.1 j.2 * (∑ i ∈ range (GN * GM), brow p j.1 j.2 i * x i) ^ 2 := by
  refine (h x).trans_eq ?_
  --> ⊢ ∑ i ∈ range (GN * GM), ∑ j ∈ range (GN * GM), x i * (fun i k => gentry p i k + gvector p i * gvector p k) i j * x j = …
  simp only [gentry, mul_add, add_mul, sum_add_distrib]
  --> ⊢ ∑ x_1 ∈ range (GN * GM), ∑ x_2 ∈ range (GN * GM), (x x_1 * if x_1 = x_2 then gweight p (x_1 % GM) (x_1 / GM) * glevel p (x_1 % GM) (x_1 / GM) else 0) * x x_2 + ∑ x_1 ∈ range (GN * GM), ∑ x_2 ∈ range (GN * GM), x x_1 * (glam * gram p x_1 x_2) * x x_2 + ∑ x_1 ∈ range (GN * GM), ∑ x_2 ∈ range (GN * GM), x x_1 * (gvector p x_1 * gvector p x_2) * x x_2 = …
  have : ∑ i ∈ range (GN * GM), ∑ k ∈ range (GN * GM), x i * (gvector p i * gvector p k) * x k = 0 := by
    simp only [mul_assoc, ← mul_sum, hx, mul_zero, sum_const_zero]
  rw [this, add_zero]
  refine congrArg₂ _ (sum_congr rfl fun i mem => ?_) ?_
  --> i : ℕ;  mem : i ∈ range (GN * GM)
  --> ⊢ ∑ x_1 ∈ range (GN * GM), (x i * if i = x_1 then … else 0) * x x_1 = gweight p (i % GM) (i / GM) * glevel p (i % GM) (i / GM) * x i ^ 2
  · simp only [mul_ite, ite_mul, mul_zero, zero_mul, sum_ite_eq, mem, if_true]; /-> ⊢ x i * (gweight p (i % GM) (i / GM) * glevel p (i % GM) (i / GM)) * x i = … -/ ring
  --> ⊢ ∑ x_1 ∈ range (GN * GM), ∑ x_2 ∈ range (GN * GM), x x_1 * (glam * gram p x_1 x_2) * x x_2 = glam * ∑ j ∈ range (GM - 1) ×ˢ range (GN - 1), gweight p j.1 j.2 * (∑ i ∈ range (GN * GM), brow p j.1 j.2 i * x i) ^ 2
  · simp only [gram_eq, pow_two, sum_mul, mul_sum]
    --> ⊢ ∑ x_1 ∈ range (GN * GM), ∑ x_2 ∈ range (GN * GM), ∑ i ∈ range (GM - 1) ×ˢ range (GN - 1), x x_1 * (glam * (gweight p i.1 i.2 * brow p i.1 i.2 x_1 * brow p i.1 i.2 x_2)) * x x_2 = ∑ x_1 ∈ range (GM - 1) ×ˢ range (GN - 1), ∑ x_2 ∈ range (GN * GM), ∑ i ∈ range (GN * GM), glam * (gweight p x_1.1 x_1.2 * (brow p x_1.1 x_1.2 i * x i * (brow p x_1.1 x_1.2 x_2 * x x_2)))
    refine (sum_congr rfl fun i _ => sum_comm).trans (sum_comm.trans ?_)
    --> ⊢ ∑ y ∈ range (GM - 1) ×ˢ range (GN - 1), ∑ x_1 ∈ range (GN * GM), ∑ x_2 ∈ range (GN * GM), x x_1 * (glam * (gweight p y.1 y.2 * brow p y.1 y.2 x_1 * brow p y.1 y.2 x_2)) * x x_2 = …
    exact sum_congr rfl fun j _ => sum_congr rfl fun i _ => sum_congr rfl fun k _ => by ring

theorem second_energy {p : ℕ} (hp : p < 2) (h : psd (GN * GM) fun i k => gentry p i k + gvector p i * gvector p k)
    (hM : 0 ≤ glevel p GM 0) (hN : 0 ≤ glevel p 0 GN) : Second ((-1) ^ p) (beta p) := by
  refine ⟨∑ i ∈ range (GN * GM), gvector p i • gapShape.C 1 p (i % GM + 2) (i / GM), fun u par hu => ?_⟩
  --> u : ↥V;  par : Par ((-1) ^ p) u
  --> hu : (∑ i ∈ range (GN * GM), gvector p i • gapShape.C 1 p (i % GM + 2) (i / GM)) u = 0
  --> ⊢ beta p * (ip u) u ≤ (ip u) (H u)
  obtain ⟨v, ev⟩ : ∃ v, v = X 0 (X 0 u) + gkappa • gapShape.Y u + gb0 • u := ⟨_, rfl⟩
  have split : ip u (H u) - beta p * ip u u = ip u (gapShape.Osc u - (gdrop + beta p) • u) + glam * ip v v := by
    have h1 : H u = gapShape.Osc u - gdrop • u + glam • (X 0 (X 0 v) + gkappa • gapShape.Y v + gb0 • v) := by
      ext x; simp [gapShape.Osc_apply plain, gapShape.Y_apply plain, ev, potential_split]; /-> x : Space  ⊢ (long) -/ ring
    have h2 : ip u (X 0 (X 0 v) + gkappa • gapShape.Y v + gb0 • v) = ip v v := by
      conv_rhs => enter [1, 2]; rw [ev]
      --> ⊢ … = (ip ((X 0) ((X 0) u) + gkappa • gapShape.Y u + gb0 • u)) v
      simp [ip_X, Shape.ip_Y]
    rw [h1, map_add, map_smul, h2]; simp; /-> ⊢ (ip u) (gapShape.Osc u) - gdrop * (ip u) u + glam * (ip v) v - beta p * (ip u) u = (ip u) (gapShape.Osc u) - (gdrop + beta p) * (ip u) u + glam * (ip v) v -/ ring
  have wt : ∀ m n, gapShape.weight 1 p m n = gweight p m n := fun m n => by simp [Shape.weight, gweight]
  have wpos : ∀ m n, 0 ≤ gweight p m n := fun m n => wt m n ▸ (gapShape.weight_pos one_pos m n).le
  have s1 := sum_le_hasSum (range GM ×ˢ range GN) (f := fun i : ℕ × ℕ =>
      gweight p i.1 i.2 * glevel p i.1 i.2 * gapShape.C 1 p (i.1 + 2) i.2 u ^ 2)
    (fun i out => by
      --> i : ℕ × ℕ;  out : i ∉ range GM ×ˢ range GN
      --> ⊢ 0 ≤ gweight p i.1 i.2 * glevel p i.1 i.2 * (gapShape.C 1 p (i.1 + 2) i.2) u ^ 2
      have mono : ∀ m n, m ≤ i.1 → n ≤ i.2 → glevel p m n ≤ glevel p i.1 i.2 := fun m n hm hn => by
        --> m n : ℕ;  hm : m ≤ i.1;  hn : n ≤ i.2  ⊢ glevel p m n ≤ glevel p i.1 i.2
        have := gsx_pos; have := gsy_pos
        --> this✝ : 0 < gsx;  this : 0 < gsy
        unfold glevel; /-> ⊢ hb ^ 2 / (4 * gsx) * (2 * ↑(2 * m + p) + 1) + hb ^ 2 / (4 * gsy) * (2 * ↑n + 1) - gdrop - beta p ≤ hb ^ 2 / (4 * gsx) * (2 * ↑(2 * i.1 + p) + 1) + hb ^ 2 / (4 * gsy) * (2 * ↑i.2 + 1) - gdrop - beta p -/ gcongr
      refine mul_nonneg (mul_nonneg (wpos _ _) ?_) (sq_nonneg _)
      --> ⊢ 0 ≤ glevel p i.1 i.2
      simp only [mem_product, mem_range, not_and_or, not_lt] at out
      --> out : GM ≤ i.1 ∨ GN ≤ i.2
      exact out.elim (fun o => hM.trans (mono _ _ o (Nat.zero_le _))) fun o => hN.trans (mono _ _ (Nat.zero_le _) o))
    ((gapShape.hasSum_C one_pos hp (gapShape.parseval plain u) par (gapShape.Osc u - (gdrop + beta p) • u)).congr_fun fun i => by
      --> i : ℕ × ℕ
      --> ⊢ gweight p i.1 i.2 * glevel p i.1 i.2 * (gapShape.C 1 p (i.1 + 2) i.2) u ^ 2 = gapShape.weight 1 p i.1 i.2 * ((gapShape.C 1 p (i.1 + 2) i.2) u * (gapShape.C 1 p (i.1 + 2) i.2) (gapShape.Osc u - (gdrop + beta p) • u))
      simp only [wt, map_sub, map_smul, gapShape.C_Osc plain, glevel, hb_eq, smul_eq_mul]; push_cast; /-> ⊢ gweight p i.1 i.2 * (hbar ^ 2 / (4 * gsx) * (2 * (2 * ↑i.1 + ↑p) + 1) + hbar ^ 2 / (4 * gsy) * (2 * ↑i.2 + 1) - gdrop - beta p) * … = gweight p i.1 i.2 * ((gapShape.C 1 p (i.1 + 2) i.2) u * ((hbar ^ 2 / (4 * gsx) * (2 * (2 * ↑i.1 + ↑p) + 1) + hbar ^ 2 / (4 * gsy) * (2 * ↑i.2 + 1)) * (gapShape.C 1 p (i.1 + 2) i.2) u - (gdrop + beta p) * (gapShape.C 1 p (i.1 + 2) i.2) u)) -/ ring)
  --> s1 : ∑ i ∈ range GM ×ˢ range GN, gweight p i.1 i.2 * glevel p i.1 i.2 * (gapShape.C 1 p (i.1 + 2) i.2) u ^ 2 ≤ gapShape.scale p * (ip u) (gapShape.Osc u - (gdrop + beta p) • u)
  have s2 := sum_le_hasSum (range (GM - 1) ×ˢ range (GN - 1))
    (fun i _ => mul_nonneg (gapShape.weight_pos one_pos _ _).le (mul_self_nonneg _))
    (gapShape.hasSum_C one_pos hp (gapShape.parseval plain v) (fun x => by simp [ev, gapShape.Y_apply plain, par x]; ring) v)
  --> s2 : ∑ i ∈ range (GM - 1) ×ˢ range (GN - 1), gapShape.weight 1 p i.1 i.2 * ((gapShape.C 1 p (i.1 + 2) i.2) v * (gapShape.C 1 p (i.1 + 2) i.2) v) ≤ gapShape.scale p * (ip v) v
  have s3 := block p h (fun i => gapShape.C 1 p (i % GM + 2) (i / GM) u) (by
    --> ⊢ ∑ i ∈ range (GN * GM), gvector p i * (gapShape.C 1 p (i % GM + 2) (i / GM)) u = 0
    simpa only [LinearMap.sum_apply, LinearMap.smul_apply, smul_eq_mul] using hu)
  --> s3 : 0 ≤ ∑ i ∈ range (GN * GM), gweight p (i % GM) (i / GM) * glevel p (i % GM) (i / GM) * (gapShape.C 1 p (i % GM + 2) (i / GM)) u ^ 2 + glam * ∑ j ∈ range (GM - 1) ×ˢ range (GN - 1), gweight p j.1 j.2 * (∑ i ∈ range (GN * GM), brow p j.1 j.2 i * (gapShape.C 1 p (i % GM + 2) (i / GM)) u) ^ 2
  refine sub_nonneg.1 (nonneg_of_mul_nonneg_right (s3.trans ?_) (gapShape.scale_pos p))
  --> ⊢ ∑ i ∈ range (GN * GM), gweight p (i % GM) (i / GM) * glevel p (i % GM) (i / GM) * (gapShape.C 1 p (i % GM + 2) (i / GM)) u ^ 2 + glam * ∑ j ∈ range (GM - 1) ×ˢ range (GN - 1), gweight p j.1 j.2 * (∑ i ∈ range (GN * GM), brow p j.1 j.2 i * (gapShape.C 1 p (i % GM + 2) (i / GM)) u) ^ 2 ≤ gapShape.scale p * ((ip u) (H u) - beta p * (ip u) u)
  rw [split, mul_add, mul_left_comm _ glam]
  --> ⊢ … ≤ gapShape.scale p * (ip u) (gapShape.Osc u - (gdrop + beta p) • u) + glam * (gapShape.scale p * (ip v) v)
  refine add_le_add (s1.trans_eq' ?_) (mul_le_mul_of_nonneg_left (s2.trans_eq' (sum_congr rfl fun j mem => ?_)) glam_pos.le)
  --> ⊢ ∑ i ∈ range GM ×ˢ range GN, gweight p i.1 i.2 * glevel p i.1 i.2 * (gapShape.C 1 p (i.1 + 2) i.2) u ^ 2 = …
  · rw [sum_blocks, sum_product_right]
    --> ⊢ ∑ y ∈ range GN, ∑ x ∈ range GM, gweight p (x, y).1 (x, y).2 * glevel p (x, y).1 (x, y).2 * (gapShape.C 1 p ((x, y).1 + 2) (x, y).2) u ^ 2 = ∑ n ∈ range GN, ∑ m ∈ range GM, gweight p ((n * GM + m) % GM) ((n * GM + m) / GM) * glevel p ((n * GM + m) % GM) ((n * GM + m) / GM) * (gapShape.C 1 p ((n * GM + m) % GM + 2) ((n * GM + m) / GM)) u ^ 2
    exact sum_congr rfl fun n _ => sum_congr rfl fun m hm => by rw [index_mod (mem_range.1 hm), index_div (mem_range.1 hm)]
  --> j : ℕ × ℕ;  mem : j ∈ range (GM - 1) ×ˢ range (GN - 1)
  --> ⊢ gapShape.weight 1 p j.1 j.2 * ((gapShape.C 1 p (j.1 + 2) j.2) v * (gapShape.C 1 p (j.1 + 2) j.2) v) = …
  · obtain ⟨m, n⟩ := j
    --> m n : ℕ;  mem : (m, n) ∈ range (GM - 1) ×ˢ range (GN - 1)
    --> ⊢ gapShape.weight 1 p (m, n).1 (m, n).2 * ((gapShape.C 1 p ((m, n).1 + 2) (m, n).2) v * (gapShape.C 1 p ((m, n).1 + 2) (m, n).2) v) = gweight p (m, n).1 (m, n).2 * (∑ i ∈ range (GN * GM), brow p (m, n).1 (m, n).2 i * …) ^ 2
    simp only [mem_product, mem_range] at mem
    --> mem : m < GM - 1 ∧ n < GN - 1
    have one : ∀ m n a, m < GM → n < GN →
        ∑ i ∈ range (GN * GM), hit i m n a * gapShape.C 1 p (i % GM + 2) (i / GM) u = a * gapShape.C 1 p (m + 2) n u := by
      intro m n a hm hn
      --> mem : m✝ < GM - 1 ∧ n✝ < GN - 1;  a : ℝ;  hm : m < GM;  hn : n < GN
      have : n * GM + m < GN * GM := by nlinarith
      simp only [hit, ite_mul, zero_mul, sum_ite_eq', mem_range, this, if_true, index_mod hm, index_div hm]
    have row : ∑ i ∈ range (GN * GM), brow p m n i * gapShape.C 1 p (i % GM + 2) (i / GM) u = gapShape.C 1 p (m + 2) n v := by
      simp only [brow, add_mul (hit _ _ _ _), add_mul (_ + hit _ _ _ _), sum_add_distrib]
      iterate 5 rw [one _ _ _ (by omega) (by omega)]
      --> ⊢ (if m = 0 then 0 else gsx) * (gapShape.C 1 p (m - 1 + 2) n) u + (gsx * (2 * ↑(2 * m + p) + 1) + gb0) * (gapShape.C 1 p (m + 2) n) u + gsx * (↑(2 * m + p) + 1) * (↑(2 * m + p) + 2) * (gapShape.C 1 p (m + 1 + 2) n) u + gkappa * (gapShape.C 1 p (m + 2) (n + 1)) u + gkappa * gsy * ↑n * (gapShape.C 1 p (m + 2) (n - 1)) u = (gapShape.C 1 p (m + 2) n) v
      simp only [ev, map_add, map_smul, smul_eq_mul, Shape.C_Y, gapShape.C_XX one_pos hp (m + 1)]
      --> ⊢ … = gsx / 1 * ((gapShape.C 1 p (m + 1) n) u + 1 * (2 * (2 * ↑(m + 1) + ↑p) - 3) * (gapShape.C 1 p (m + 1 + 1) n) u + 1 ^ 2 * (2 * ↑(m + 1) + ↑p - 1) * (2 * ↑(m + 1) + ↑p) * (gapShape.C 1 p (m + 1 + 2) n) u) + gkappa * ((gapShape.C 1 p (m + 2) (n + 1)) u + gsy * ↑n * (gapShape.C 1 p (m + 2) (n - 1)) u) + gb0 * (gapShape.C 1 p (m + 2) n) u
      rcases m with _ | m <;> simp <;> ring
    rw [row, wt, pow_two]

end Well
end

/-! # The trial function: the strips of `numerics.py` add up to its norm, energy and residual -/

noncomputable section
namespace Well
open Numerics Finset

lemma sx_pos : 0 < sx := by norm_num [sx]
lemma sy_pos : 0 < sy := by norm_num [sy]
lemma T_pos : 0 < T := by norm_num [T]
lemma Lam_pos : 0 < Lam := by norm_num [Lam]
lemma R_large : 4 ≤ R := by decide

abbrev shape : Shape :=
  ⟨sx, sy, y0, s1, s2, (exists_family sy_pos s2).choose, sx_pos, sy_pos, (exists_family sy_pos s2).choose_spec⟩

/-- `Lam H - e` on coefficients. -/
def Sten (p : ℕ) (e : ℝ) (c : ℕ → ℕ → ℝ) (m n : ℕ) : ℝ :=
  c m n + rest p m n e (c (m + 1) (n - 2)) (c (m + 1) (n - 1)) (c (m + 1) n) (c (m + 1) (n + 1)) (c (m + 1) (n + 2))
    (c (m + 2) (n - 4)) (c (m + 2) (n - 3)) (c (m + 2) (n - 2)) (c (m + 2) (n - 1)) (c (m + 2) n) (c (m + 2) (n + 1)) (c (m + 2) (n + 2)) (c (m + 2) (n + 3)) (c (m + 2) (n + 4))
    (c (m + 3) (n - 2)) (c (m + 3) (n - 1)) (c (m + 3) n) (c (m + 3) (n + 1)) (c (m + 3) (n + 2))
    (c (m + 4) n)

lemma C_H {p : ℕ} (hp : p < 2) (e : ℝ) (u : V) (m n : ℕ) :
    shape.C T p (m + 2) n (Lam • H u - e • u) = Sten p e (fun m n => shape.C T p m n u) m n := by
  obtain ⟨Q, eQ⟩ : ∃ Q : V → V, ∀ u, Q u = (T / sx) • X 0 (X 0 u) := ⟨_, fun _ => rfl⟩
  obtain ⟨J, eJ⟩ : ∃ J : V → V, ∀ u, J u = (2 * sy) • D 1 u := ⟨_, fun _ => rfl⟩
  obtain ⟨W, eW⟩ : ∃ W : V → V, ∀ u, W u = shape.Y u + g2 • J (J u) + g0 • u := ⟨_, fun _ => rfl⟩
  obtain ⟨a, ea⟩ : ∃ a, a = Lam * sx / (4 * T) := ⟨_, rfl⟩
  have CQ : ∀ m n u, shape.C T p (m + 1) n (Q u) = shape.C T p m n u + T * (2 * (2 * m + p) - 3) * shape.C T p (m + 1) n u
      + T ^ 2 * (2 * m + p - 1) * (2 * m + p) * shape.C T p (m + 2) n u := fun m n u => by
    --> ⊢ (shape.C T p (m + 1) n) (Q u) = (shape.C T p m n) u + T * (2 * (2 * ↑m + ↑p) - 3) * (shape.C T p (m + 1) n) u + T ^ 2 * (2 * ↑m + ↑p - 1) * (2 * ↑m + ↑p) * (shape.C T p (m + 2) n) u
    have := T_pos; have := sx_pos
    --> this✝ : 0 < T;  this : 0 < sx
    rw [eQ, map_smul, shape.C_XX T_pos hp, smul_eq_mul, ← mul_assoc, show T / sx * (sx / T) = 1 by field_simp, one_mul]
  have CJ : ∀ m n u, shape.C T p m n (J u) = shape.C T p m (n + 1) u - sy * n * shape.C T p m (n - 1) u := fun m n u => by
    --> ⊢ (shape.C T p m n) (J u) = (shape.C T p m (n + 1)) u - sy * ↑n * (shape.C T p m (n - 1)) u
    have := sy_pos
    --> this : 0 < sy
    simp only [eJ, map_smul, Shape.C_D, smul_eq_mul]; /-> ⊢ 2 * sy * ((shape.C T p m (n + 1)) u / (2 * sy) - ↑n / 2 * (shape.C T p m (n - 1)) u) = … -/ field_simp
  have Wx : ∀ u x, (W u).1 x = (x 1 - y0 + s1 * x 0 ^ 2 + g0) * u.1 x := fun u x => by
    --> x : Space  ⊢ ↑(W u) x = (x.ofLp 1 - y0 + s1 * x.ofLp 0 ^ 2 + g0) * ↑u x
    have : s2 = -4 * sy ^ 2 * g2 := by unfold s2 sy g2; /-> ⊢ 7 / 65536 = -4 * (1 / 8) ^ 2 * (-7 / 4096) -/ ring
    simp [eW, eJ, Shape.Y]; /-> ⊢ x.ofLp 1 * ↑u x - y0 * ↑u x + s1 * (x.ofLp 0 * (x.ofLp 0 * ↑u x)) + s2 * ↑((D 1) ((D 1) u)) x + g2 * (2 * sy * (2 * sy * ↑((D 1) ((D 1) u)) x)) + g0 * ↑u x = … -/ linear_combination (D 1 (D 1 u)).1 x * this
  have pot : Lam • Pot u = Q (Q u) - a • Q u + k3 • W (Q u) + k7 • W (W u) + k0 • u := by
    ext x
    --> x : Space  ⊢ ↑(Lam • Pot u) x = ↑(Q (Q u) - a • Q u + k3 • W (Q u) + k7 • W (W u) + k0 • u) x
    simp only [Submodule.coe_add, Submodule.coe_sub, Submodule.coe_smul, Pi.add_apply, Pi.sub_apply, Pi.smul_apply, smul_eq_mul,
      Wx, eQ, X_apply, Pot_apply, ea]
    --> ⊢ Lam * (potential x * ↑u x) = T / sx * (x.ofLp 0 * (x.ofLp 0 * (T / sx * (x.ofLp 0 * (x.ofLp 0 * ↑u x))))) - Lam * sx / (4 * T) * (T / sx * (x.ofLp 0 * (x.ofLp 0 * ↑u x))) + k3 * ((x.ofLp 1 - y0 + s1 * x.ofLp 0 ^ 2 + g0) * (T / sx * (x.ofLp 0 * (x.ofLp 0 * ↑u x)))) + k7 * ((x.ofLp 1 - y0 + s1 * x.ofLp 0 ^ 2 + g0) * ((x.ofLp 1 - y0 + s1 * x.ofLp 0 ^ 2 + g0) * ↑u x)) + k0 * ↑u x
    unfold potential frequency coupling Lam sx y0 s1 g0 T k0 k3 k7
    ring
  have kin : Lam * shape.C T p (m + 2) n (Kin u) = k2 * (2 * (2 * m + p) + 1) * shape.C T p (m + 2) n u
      + (k1 + a - k3 * g0) * shape.C T p (m + 2) n (Q u) + k5 * shape.C T p (m + 2) n (J (T • shape.K u))
      + (k4 - k3 * g2) * shape.C T p (m + 2) n (J (J (Q u))) + k6 * shape.C T p (m + 2) n (J (J u)) := by
    simp only [Shape.C_two, Shape.e_Kin, eQ, eJ, map_smul, smul_eq_mul, ea]
    generalize ((sx * T) ^ m * ((2 * m + p).factorial : ℝ))⁻¹ = z, shape = b
    --> z : ℝ;  b : Shape  ⊢ (long)
    unfold hbar Lam sx sy s1 g0 g2 T k1 k2 k3 k4 k5 k6
    push_cast; ring
  rw [H, LinearMap.add_apply, smul_add, pot]
  --> ⊢ (shape.C T p (m + 2) n) (Lam • Kin u + (Q (Q u) - a • Q u + k3 • W (Q u) + k7 • W (W u) + k0 • u) - e • u) = …
  simp only [map_sub, map_add, map_smul (shape.C T p _ _), smul_eq_mul, kin, eW, CJ, CQ, ↓shape.C_K T_pos hp, Shape.C_Y]
  clear pot kin Wx CJ CQ
  obtain ⟨c, hc⟩ : ∃ c : ℕ → ℕ → ℝ, ∀ m n, shape.C T p m n u = c m n := ⟨_, fun _ _ => rfl⟩
  simp only [hc, Sten, rest, a1, a2, a3, a4, xd, xu, yc, ya, yb, up1, up2, w0, dd, uu, Nat.reduceEqDiff, ↓reduceIte,
    show n - 2 = n - 1 - 1 by omega, show n - 3 = n - 1 - 1 - 1 by omega, show n - 4 = n - 1 - 1 - 1 - 1 by omega]
  rcases n with _ | _ | _ | _ | n <;> simp only [Nat.add_sub_cancel, Nat.zero_sub] <;> push_cast <;> ring

lemma cut_eq (x big : ℝ) : cut x big = x := add_sub_cancel_right x big

/-! ## The exact leading part -/

lemma hi_zero {p m n : ℕ} (h : HM ≤ m ∨ HN ≤ n ∨ width p m ≤ n) : hi p m n = 0 := if_neg (by omega)

lemma Sten_zero {p m n : ℕ} {e : ℝ} {c : ℕ → ℕ → ℝ} (h : ∀ i k, i ≤ 4 → n ≤ k + 4 → c (m + i) k = 0) : Sten p e c m n = 0 := by
  have h0 : c m n = 0 := h 0 n (by omega) (by omega)
  simp (disch := omega) only [Sten, rest, h, h0, mul_zero, add_zero]

lemma Sten_hi (p m n : ℕ) : Sten p (E1 p + E2 p) (hi p) m n = headRes p m n - E2 p * hi p (m + 2) n := by
  simp only [Sten, headRes, rest]; ring

lemma hiRes_eq (p m n : ℕ) : hiRes p m n = Sten p (E1 p + E2 p) (hi p) m n := by
  unfold hiRes
  --> ⊢ (if m < HM ∧ n < HN + 4 then headRes p m n - E2 p * hi p (m + 2) n else 0) = Sten p (E1 p + E2 p) (hi p) m n
  split_ifs with h
  --> h : m < HM ∧ n < HN + 4  ⊢ headRes p m n - E2 p * hi p (m + 2) n = Sten p (E1 p + E2 p) (hi p) m n
  · rw [Sten_hi]
  --> h : ¬(m < HM ∧ n < HN + 4)  ⊢ 0 = Sten p (E1 p + E2 p) (hi p) m n
  · exact (Sten_zero fun i k _ _ => hi_zero (by omega)).symm

lemma wx_split (p m : ℕ) : wx2 p m = wx p m - wx1 p m := by
  induction m with
  --> ⊢ wx2 p 0 = wx p 0 - wx1 p 0
  | zero => rw [wx2, if_pos rfl]
  | succ m ih =>
    --> ih : wx2 p m = wx p m - wx1 p m  ⊢ wx2 p (m + 1) = wx p (m + 1) - wx1 p (m + 1)
    rw [wx2, if_neg m.succ_ne_zero, Nat.add_sub_cancel, ih]
    --> ⊢ (wx p m - wx1 p m) * uu ↑(2 * m + p) + (wx1 p m * uu ↑(2 * m + p) - wx1 p (m + 1)) = wx p (m + 1) - wx1 p (m + 1)
    simp only [wx, uu, show 2 * (m + 1) + p = 2 * m + p + 1 + 1 by ring, Nat.factorial_succ]; push_cast; /-> ⊢ (T ^ (2 * m) * ↑(2 * m + p).factorial - wx1 p m) * (T ^ 2 * (2 * ↑m + ↑p + 1) * (2 * ↑m + ↑p + 2)) + (wx1 p m * (T ^ 2 * (2 * ↑m + ↑p + 1) * (2 * ↑m + ↑p + 2)) - wx1 p (m + 1)) = T ^ (2 * (m + 1)) * ((2 * ↑m + ↑p + 1 + 1) * ((2 * ↑m + ↑p + 1) * ↑(2 * m + p).factorial)) - wx1 p (m + 1) -/ ring

lemma wy_split (n : ℕ) : wy2 n = wy n - wy1 n := by
  induction n with
  --> ⊢ wy2 0 = wy 0 - wy1 0
  | zero => rw [wy2, if_pos rfl]
  | succ n ih =>
    --> ih : wy2 n = wy n - wy1 n  ⊢ wy2 (n + 1) = wy (n + 1) - wy1 (n + 1)
    have := sy_pos
    --> this : 0 < sy
    rw [wy2, if_neg n.succ_ne_zero, Nat.add_sub_cancel, ih]
    --> ⊢ (wy n - wy1 n + (wy1 n - wy1 (n + 1) * (sy * ↑(n + 1)))) / (sy * ↑(n + 1)) = wy (n + 1) - wy1 (n + 1)
    simp only [wy, Nat.factorial_succ]; push_cast; field_simp; /-> ⊢ (1 - sy ^ n * ↑n.factorial * wy1 n + sy ^ n * ↑n.factorial * (wy1 n - wy1 (n + 1) * sy * (↑n + 1))) * sy ^ (n + 1) = sy ^ n * sy * (1 - ↑n.factorial * wy1 (n + 1) * (↑n + 1) * sy ^ (n + 1)) -/ ring

lemma wx_nonneg (p m : ℕ) : 0 ≤ wx p m := by have := T_pos; unfold wx; /-> this : 0 < T  ⊢ 0 ≤ T ^ (2 * m) * ↑(2 * m + p).factorial -/ positivity
lemma wy_nonneg (n : ℕ) : 0 ≤ wy n := by have := sy_pos; unfold wy; /-> this : 0 < sy  ⊢ 0 ≤ 1 / (sy ^ n * ↑n.factorial) -/ positivity

/-- The weighted sum over all coefficients. -/
def Box (p : ℕ) (f : ℕ → ℕ → ℝ) : ℝ := ∑ m ∈ range (S * R), wx p m * ∑ n ∈ range NW, wy n * f m n

lemma Box_add (p : ℕ) (f g : ℕ → ℕ → ℝ) : Box p f + Box p g = Box p fun m n => f m n + g m n := by
  simp only [Box, mul_add, sum_add_distrib]

lemma sum_shrink {f : ℕ → ℝ} {a b : ℕ} (le : a ≤ b) (h : ∀ n, a ≤ n → f n = 0) : ∑ n ∈ range b, f n = ∑ n ∈ range a, f n :=
  (sum_subset (range_mono le) fun n _ out => h n (by simpa using out)).symm

lemma hiEnergy_eq (p : ℕ) (hM : HM ≤ S * R) (hN : HN ≤ NW) : hiEnergy p = Box p fun m n => hi p (m + 2) n * hiRes p m n := by
  rw [Box, sum_shrink hM fun m h => by simp [hi_zero (m := m + 2) (.inl (by omega))], hiEnergy, ← sum_add_distrib]
  --> ⊢ ∑ x ∈ range HM, (wx1 p x * headRow p x + (wx2 p x * headRow p x + wx p x * tailRow p x)) = ∑ n ∈ range HM, wx p n * ∑ n_1 ∈ range NW, wy n_1 * (hi p (n + 2) n_1 * hiRes p n n_1)
  refine sum_congr rfl fun m _ => ?_
  --> m : ℕ;  x✝ : m ∈ range HM
  --> ⊢ wx1 p m * headRow p m + (wx2 p m * headRow p m + wx p m * tailRow p m) = wx p m * ∑ n ∈ range NW, wy n * (hi p (m + 2) n * hiRes p m n)
  rw [sum_shrink hN fun n h => by simp [hi_zero (.inr (.inl h))]]
  --> ⊢ … = wx p m * ∑ n ∈ range HN, …
  have : ∑ n ∈ range HN, wy n * (hi p (m + 2) n * hiRes p m n) = headRow p m + tailRow p m := by
    rw [headRow, tailRow, mul_sum, ← sum_sub_distrib, ← sum_add_distrib]
    --> ⊢ … = ∑ x ∈ range HN, (wy1 x * (hi p (m + 2) x * headRes p m x) + (wy2 x * (hi p (m + 2) x * headRes p m x) - E2 p * (wy x * hi p (m + 2) x ^ 2)))
    exact sum_congr rfl fun n _ => by rw [hiRes_eq, Sten_hi, wy_split]; /-> n : ℕ;  x✝ : n ∈ range HN  ⊢ wy n * (hi p (m + 2) n * (headRes p m n - E2 p * hi p (m + 2) n)) = wy1 n * (hi p (m + 2) n * headRes p m n) + ((wy n - wy1 n) * (hi p (m + 2) n * headRes p m n) - E2 p * (wy n * hi p (m + 2) n ^ 2)) -/ ring
  rw [this, wx_split]; /-> ⊢ wx1 p m * headRow p m + ((wx p m - wx1 p m) * headRow p m + wx p m * tailRow p m) = wx p m * (headRow p m + tailRow p m) -/ ring

lemma ip_Box {p : ℕ} (hp : p < 2) {u : V} (mem : u ∈ shape.Span) (par : Par ((-1) ^ p) u) (v : V) (f : ℕ → ℕ → ℝ)
    (hf : ∀ m n, shape.C T p (m + 2) n u * shape.C T p (m + 2) n v = f m n) (out : ∀ m n, S * R ≤ m ∨ NW ≤ n → f m n = 0) :
    shape.scale p * ip u v = Box p f := by
  have := shape.hasSum_C T_pos hp (shape.full_of_mem mem) par v
  --> this : HasSum (fun i => shape.weight T p i.1 i.2 * ((shape.C T p (i.1 + 2) i.2) u * (shape.C T p (i.1 + 2) i.2) v)) (shape.scale p * (ip u) v)
  simp only [hf] at this
  --> this : HasSum (fun i => shape.weight T p i.1 i.2 * f i.1 i.2) (shape.scale p * (ip u) v)
  rw [this.unique (hasSum_sum_of_ne_finset_zero (s := range (S * R) ×ˢ range NW) fun i o => by
    --> i : ℕ × ℕ;  o : i ∉ range (S * R) ×ˢ range NW  ⊢ shape.weight T p i.1 i.2 * f i.1 i.2 = 0
    rw [out _ _ (by simpa only [mem_product, mem_range, not_and_or, not_lt] using o), mul_zero]), sum_product, Box]
  --> ⊢ ∑ x ∈ range (S * R), ∑ y ∈ range NW, shape.weight T p (x, y).1 (x, y).2 * f (x, y).1 (x, y).2 = ∑ m ∈ range (S * R), wx p m * ∑ n ∈ range NW, wy n * f m n
  refine sum_congr rfl fun m _ => ?_
  --> m : ℕ;  x✝ : m ∈ range (S * R)
  --> ⊢ ∑ y ∈ range NW, shape.weight T p (m, y).1 (m, y).2 * f (m, y).1 (m, y).2 = …
  rw [mul_sum]
  --> ⊢ … = ∑ i ∈ range NW, wx p m * (wy i * f m i)
  exact sum_congr rfl fun n _ => by simp only [Shape.weight, wx, wy]; /-> n : ℕ;  x✝ : n ∈ range NW  ⊢ T ^ (2 * m) * ↑(2 * m + p).factorial / (sy ^ n * ↑n.factorial) * f m n = T ^ (2 * m) * ↑(2 * m + p).factorial * (1 / (sy ^ n * ↑n.factorial) * f m n) -/ ring

/-! ## One strip -/

def Step (p m : ℕ) (b c d f : ℕ → ℝ) : ℕ → ℝ := fun n =>
  if n < width p m then advance p m n (b (n - 2)) (b (n - 1)) (b n) (b (n + 1)) (b (n + 2))
    (c (n - 4)) (c (n - 3)) (c (n - 2)) (c (n - 1)) (c n) (c (n + 1)) (c (n + 2)) (c (n + 3)) (c (n + 4))
    (d (n - 2)) (d (n - 1)) (d n) (d (n + 1)) (d (n + 2))
    (f n) else 0

def Res (p s : ℕ) (c : ℕ → ℕ → ℝ) : ℕ → ℕ → ℝ := fun m n =>
  if 4 ≤ m ∧ n < width p (s * R + m) then source p (s * R + m) n else
  c m n + others p (s * R + m) n (c (m + 1) (n - 2)) (c (m + 1) (n - 1)) (c (m + 1) n) (c (m + 1) (n + 1)) (c (m + 1) (n + 2))
    (c (m + 2) (n - 4)) (c (m + 2) (n - 3)) (c (m + 2) (n - 2)) (c (m + 2) (n - 1)) (c (m + 2) n) (c (m + 2) (n + 1)) (c (m + 2) (n + 2)) (c (m + 2) (n + 3)) (c (m + 2) (n + 4))
    (c (m + 3) (n - 2)) (c (m + 3) (n - 1)) (c (m + 3) n) (c (m + 3) (n + 1)) (c (m + 3) (n + 2))
    (c (m + 4) n)

def Band (p s W : ℕ) (f : ℕ → ℕ → ℝ) : ℝ := ∑ i ∈ range R, wx p (s * R + i) * ∑ n ∈ range W, wy n * f i n

def Final (p s : ℕ) (lo res : ℕ → ℕ → ℝ) : ℝ :=
  if ∑ i ∈ range R, wx p (s * R + i) * ∑ n ∈ range (span p s), wy n * res i n ^ 2 ≤ tolerance p s * unit p ∧
      mass p s ≤ ∑ i ∈ range R, wx p (s * R + i) *
        ∑ n ∈ range (min (span p s) (reach p s)), wy n * (hi p (s * R + i + 2) n + lo (i + 2) n) ^ 2
  then ∑ i ∈ range R, wx p (s * R + i) *
    ∑ n ∈ range (span p s), shortWy p (s * R + i) n * (lo (i + 2) n * (hiRes p (s * R + i) n + res i n))
  else Lam

def Steps (p s : ℕ) (lo : ℕ → ℕ → ℝ) (k : ℕ) : Prop :=
  ∀ i, 4 ≤ i → i < k → lo i = Step p (s * R + i) (lo (i + 1)) (lo (i + 2)) (lo (i + 3)) (lo (i + 4))

lemma steps_zero {p s lo} : Steps p s lo 4 := fun _ _ _ => by omega

lemma steps_succ {p s lo k a b c d f} (h : Steps p s lo k) (h0 : lo k = a) (h1 : lo (k + 1) = b) (h2 : lo (k + 2) = c)
    (h3 : lo (k + 3) = d) (h4 : lo (k + 4) = f) (step : a = Step p (s * R + k) b c d f) : Steps p s lo (k + 1) := fun i le lt => by
  --> ⊢ lo i = Step p (s * R + i) (lo (i + 1)) (lo (i + 2)) (lo (i + 3)) (lo (i + 4))
  obtain lt | rfl := Nat.lt_succ_iff_lt_or_eq.1 lt
  --> lt : i < k
  · exact h i le lt
  --> h : Steps p s lo i;  h0 : lo i = a;  h1 : lo (i + 1) = b;  h2 : lo (i + 2) = c;  h3 : lo (i + 3) = d
  --> h4 : lo (i + 4) = f;  step : a = Step p (s * R + i) b c d f;  lt : i < i + 1
  · rw [h0, h1, h2, h3, h4, step]

def Solved (p s : ℕ) (x : ℝ) : Prop := ∃ lo : ℕ → ℕ → ℝ,
  (∀ i < 4, lo i = start p s i ∧ lo (R + i) = start p (s + 1) i) ∧ Steps p s lo R ∧ Final p s lo (Res p s lo) = x

/-- This rolls up the tables that `strip` spells out one by one. -/
lemma roll (p s : ℕ) (t131 t130 t129 t128 t127 t126 t125 t124 t123 t122 t121 t120 t119 t118 t117 t116 t115 t114 t113 t112 t111 t110 t109 t108 t107 t106 t105 t104 t103 t102 t101 t100 t99 t98 t97 t96 t95 t94 t93 t92 t91 t90 t89 t88 t87 t86 t85 t84 t83 t82 t81 t80 t79 t78 t77 t76 t75 t74 t73 t72 t71 t70 t69 t68 t67 t66 t65 t64 t63 t62 t61 t60 t59 t58 t57 t56 t55 t54 t53 t52 t51 t50 t49 t48 t47 t46 t45 t44 t43 t42 t41 t40 t39 t38 t37 t36 t35 t34 t33 t32 t31 t30 t29 t28 t27 t26 t25 t24 t23 t22 t21 t20 t19 t18 t17 t16 t15 t14 t13 t12 t11 t10 t9 t8 t7 t6 t5 t4 t3 t2 t1 t0 : ℕ → ℝ) (lo res : ℕ → ℕ → ℝ)
    (h0 : t0 = start p s 0)
    (h1 : t1 = start p s 1)
    (h2 : t2 = start p s 2)
    (h3 : t3 = start p s 3)
    (h4 : t4 = Step p (s * R + 4) t5 t6 t7 t8)
    (h5 : t5 = Step p (s * R + 5) t6 t7 t8 t9)
    (h6 : t6 = Step p (s * R + 6) t7 t8 t9 t10)
    (h7 : t7 = Step p (s * R + 7) t8 t9 t10 t11)
    (h8 : t8 = Step p (s * R + 8) t9 t10 t11 t12)
    (h9 : t9 = Step p (s * R + 9) t10 t11 t12 t13)
    … (117 more lines like those above)
    (h127 : t127 = Step p (s * R + 127) t128 t129 t130 t131)
    (h128 : t128 = start p (s + 1) 0)
    (h129 : t129 = start p (s + 1) 1)
    (h130 : t130 = start p (s + 1) 2)
    (h131 : t131 = start p (s + 1) 3)
    (hlo : lo = fun i n => (if i < 66 then (if i < 33 then (if i < 16 then (if i < 8 then (if i < 4 then (if i < 2 then (if i < 1 then t0 n else t1 n) else (if i < 3 then t2 n else t3 n)) else (if i < 6 then (if i < 5 then t4 n else t5 n) else (if i < 7 then t6 n else t7 n))) else (if i < 12 then (if i < 10 then (if i < 9 then t8 n else t9 n) else (if i < 11 then t10 n else t11 n)) else (if i < 14 then (if i < 13 then t12 n else t13 n) else (if i < 15 then t14 n else t15 n)))) else (if i < 24 then (if i < 20 then (if i < 18 then (if i < 17 then t16 n else t17 n) else (if i < 19 then t18 n else … (3147 more characters)
    (hres : res = Res p s lo) : Solved p s (Final p s lo res) := by
  have l0 : lo 0 = t0 := congrFun hlo 0
  have l1 : lo 1 = t1 := congrFun hlo 1
  have l2 : lo 2 = t2 := congrFun hlo 2
  have l3 : lo 3 = t3 := congrFun hlo 3
  have l4 : lo 4 = t4 := congrFun hlo 4
  have l5 : lo 5 = t5 := congrFun hlo 5
  … (125 more lines like those above)
  have l131 : lo 131 = t131 := congrFun hlo 131
  refine ⟨lo, fun i lt => ?_, (steps_succ (k := 127) (steps_succ (k := 126) (steps_succ (k := 125) (steps_succ (k := 124) (steps_succ (k := 123) (steps_succ (k := 122) (steps_succ (k := 121) (steps_succ (k := 120) (steps_succ (k := 119) (steps_succ (k := 118) (steps_succ (k := 117) (steps_succ (k := 116) (steps_succ (k := 115) (steps_succ (k := 114) (steps_succ (k := 113) (steps_succ (k := 112) (steps_succ (k := 111) (steps_succ (k := 110) (steps_succ (k := 109) (steps_succ (k := 108) (steps_succ (k := 107) (steps_succ (k := 106) (steps_succ (k := 105) (steps_succ (k := 104) (steps_succ (k :=  … (5466 more characters)
  clear * - lt l0 l1 l2 l3 h0 h1 h2 h3 l128 l129 l130 l131 h128 h129 h130 h131
  match i, lt with
  | 0, _ => exact ⟨l0.trans h0, l128.trans h128⟩
  | 1, _ => exact ⟨l1.trans h1, l129.trans h129⟩
  | 2, _ => exact ⟨l2.trans h2, l130.trans h130⟩
  | 3, _ => exact ⟨l3.trans h3, l131.trans h131⟩
  | k + 4, lt => exact absurd lt (Nat.le_add_left 4 k).not_gt

lemma strip_eq (p s : ℕ) : Solved p s (strip p s) := by
  delta strip
  extract_lets -merge t131 t130 t129 t128 t127 t126 t125 t124 t123 t122 t121 t120 t119 t118 t117 t116 t115 t114 t113 t112 t111 t110 t109 t108 t107 t106 t105 t104 t103 t102 t101 t100 t99 t98 t97 t96 t95 t94 t93 t92 t91 t90 t89 t88 t87 t86 t85 t84 t83 t82 t81 t80 t79 t78 t77 t76 t75 t74 t73 t72 t71 t70 t69 t68 t67 t66 t65 t64 t63 t62 t61 t60 t59 t58 t57 t56 t55 t54 t53 t52 t51 t50 t49 t48 t47 t46 t45 t44 t43 t42 t41 t40 t39 t38 t37 t36 t35 t34 t33 t32 t31 t30 t29 t28 t27 t26 t25 t24 t23 t22 t21 t20 t19 t18 t17 t16 t15 t14 t13 t12 t11 t10 t9 t8 t7 t6 t5 t4 t3 t2 t1 t0 lo res
  --> t131 t130 t129 t128 t127 t126 t125 t124 t123 t122 t121 t120 t119 t118 t117 t116 t115 t114 t113 t112 t111 t110 t109 t108 t107 t106 t105 t104 t103 t102 t101 t100 t99 t98 t97 t96 t95 t94 t93 t92 t91 t90 t89 t88 t87 t86 t85 t84 t83 t82 t81 t80 t79 t78 t77 t76 t75 t74 t73 t72 t71 t70 t69 t68 t67 t66 t65 t64 t63 t62 t61 t60 t59 t58 t57 t56 t55 t54 t53 t52 t51 t50 t49 t48 t47 t46 t45 t44 t43 t42 t41 t40 t39 t38 t37 t36 t35 t34 t33 t32 t31 t30 t29 t28 t27 t26 t25 t24 t23 t22 t21 t20 t19 t18 t17 t16 t15 t14 t13 t12 t11 t10 t9 t8 t7 t6 t5 t4 t3 t2 t1 t0 : ℕ → ℝ
  --> lo res : ℕ → ℕ → ℝ
  --> ⊢ Solved p s (if ∑ i ∈ range R, wx p (s * R + i) * ∑ n ∈ range (span p s), wy n * res i n ^ 2 ≤ tolerance p s * unit p ∧ mass p s ≤ ∑ i ∈ range R, wx p (s * R + i) * ∑ n ∈ range (min (span p s) (reach p s)), wy n * (hi p (s * R + i + 2) n + lo (i + 2) n) ^ 2 then ∑ i ∈ range R, wx p (s * R + i) * ∑ n ∈ range (span p s), shortWy p (s * R + i) n * (lo (i + 2) n * (hiRes p (s * R + i) n + res i n)) else Lam)
  exact roll p s t131 t130 t129 t128 t127 t126 t125 t124 t123 t122 t121 t120 t119 t118 t117 t116 t115 t114 t113 t112 t111 t110 t109 t108 t107 t106 t105 t104 t103 t102 t101 t100 t99 t98 t97 t96 t95 t94 t93 t92 t91 t90 t89 t88 t87 t86 t85 t84 t83 t82 t81 t80 t79 t78 t77 t76 t75 t74 t73 t72 t71 t70 t69 t68 t67 t66 t65 t64 t63 t62 t61 t60 t59 t58 t57 t56 t55 t54 t53 t52 t51 t50 t49 t48 t47 t46 t45 t44 t43 t42 t41 t40 t39 t38 t37 t36 t35 t34 t33 t32 t31 t30 t29 t28 t27 t26 t25 t24 t23 t22 t21 t20 t19 t18 t17 t16 t15 t14 t13 t12 t11 t10 t9 t8 t7 t6 t5 t4 t3 t2 t1 t0 lo res rfl rfl rfl rfl rfl rfl rfl rfl rfl rfl rfl rfl rfl rfl rfl rfl rfl rfl rfl rfl rfl rfl rfl rfl rfl rfl rfl rfl rfl rfl rfl rfl rfl rfl rfl rfl rfl rfl rfl rfl rfl rfl rfl rfl rfl rfl rfl rfl rfl rfl rfl rfl rfl rfl rfl rfl rfl rfl rfl rfl rfl rfl rfl rfl rfl rfl rfl rfl rfl rfl rfl rfl rfl rfl rfl rfl rfl rfl rfl rfl rfl rfl rfl rfl rfl rfl rfl rfl rfl rfl rfl rfl rfl rfl rfl rfl rfl rfl rfl rfl rfl rfl rfl rfl rfl rfl rfl rfl rfl rfl rfl rfl rfl rfl rfl rfl rfl rfl rfl rfl rfl rfl rfl rfl rfl rfl rfl rfl rfl rfl rfl rfl rfl rfl

/-! ## All strips -/

/-- The strips fit together into one array `L`. -/
lemma glue (p : ℕ) (top : ∀ i < 4, width p (S * R + i) = 0) (good : ∀ s < S, strip p s < Lam) :
    ∃ L : ℕ → ℕ → ℝ, (∀ m n, S * R ≤ m ∨ width p m ≤ n → L m n = 0) ∧ ∀ s < S,
      Band p s (span p s) (fun i n => Sten p (E1 p + E2 p) (fun m n => hi p m n + L m n) (s * R + i) n ^ 2) ≤ tolerance p s * unit p ∧
      mass p s ≤ Band p s (min (span p s) (reach p s)) (fun i n => (hi p (s * R + i + 2) n + L (s * R + i + 2) n) ^ 2) ∧
      strip p s = Band p s (span p s) fun i n => L (s * R + i + 2) n *
        (hiRes p (s * R + i) n + Sten p (E1 p + E2 p) (fun m n => hi p m n + L m n) (s * R + i) n) := by
  have hR := R_large
  --> hR : 4 ≤ R
  choose lo ends steps final using strip_eq p
  --> lo : ℕ → ℕ → ℕ → ℝ
  --> ends : ∀ (s i : ℕ), i < 4 → lo s i = start p s i ∧ lo s (R + i) = start p (s + 1) i
  --> steps : ∀ (s : ℕ), Steps p s (lo s) R
  --> final : ∀ (s : ℕ), Final p s (lo s) (Res p s (lo s)) = strip p s
  obtain ⟨L, eL⟩ : ∃ L : ℕ → ℕ → ℝ, ∀ m n, L m n = if m < S * R then lo (m / R) (m % R) n else 0 := ⟨_, fun _ _ => rfl⟩
  have inside : ∀ s < S, ∀ i < R, ∀ n, lo s i n = L (s * R + i) n := fun s hs i lt n => by
    --> s : ℕ;  hs : s < S;  i : ℕ;  lt : i < R;  n : ℕ  ⊢ lo s i n = L (s * R + i) n
    rw [eL, if_pos (by nlinarith), Nat.mul_add_mod_of_lt lt, add_comm, Nat.add_mul_div_right _ _ (by omega),
      Nat.div_eq_of_lt lt, zero_add]
  refine ⟨L, fun m n h => ?_, fun s hs => ?_⟩
  --> m n : ℕ;  h : S * R ≤ m ∨ width p m ≤ n  ⊢ L m n = 0
  · rw [eL]
    --> ⊢ (if m < S * R then lo (m / R) (m % R) n else 0) = 0
    refine ite_eq_right_iff.2 fun lt => ?_
    --> lt : m < S * R  ⊢ lo (m / R) (m % R) n = 0
    have out : ¬n < width p (m / R * R + m % R) := by rw [Nat.div_add_mod']; /-> ⊢ ¬n < width p m -/ omega
    obtain lt | le := lt_or_ge (m % R) 4
    --> lt : m % R < 4
    · rw [(ends _ _ lt).1]; /-> ⊢ start p (m / R) (m % R) n = 0 -/ exact if_neg out
    --> le : 4 ≤ m % R
    · rw [steps _ _ le (Nat.mod_lt _ (by omega))]; /-> ⊢ Step p (m / R * R + m % R) (lo (m / R) (m % R + 1)) (lo (m / R) (m % R + 2)) (lo (m / R) (m % R + 3)) (lo (m / R) (m % R + 4)) n = 0 -/ exact if_neg out
  --> s : ℕ;  hs : s < S
  have agree : ∀ i < R, ∀ k ≤ 4, ∀ n, L (s * R + i + k) n = lo s (i + k) n := fun i lt k le n => by
    --> i : ℕ;  lt : i < R;  k : ℕ;  le : k ≤ 4;  n : ℕ  ⊢ L (s * R + i + k) n = lo s (i + k) n
    rw [add_assoc]
    --> ⊢ L (s * R + (i + k)) n = lo s (i + k) n
    obtain lt | ge := lt_or_ge (i + k) R
    --> lt : i + k < R
    · exact (inside s hs _ lt n).symm
    --> ge : R ≤ i + k
    obtain ⟨j, ej⟩ := Nat.exists_eq_add_of_le ge
    --> j : ℕ;  ej : i + k = R + j
    rw [ej, (ends s j (by omega)).2, show s * R + (R + j) = (s + 1) * R + j by ring]
    --> ⊢ L ((s + 1) * R + j) n = start p (s + 1) j n
    obtain more | last := Nat.lt_or_eq_of_le (show s + 1 ≤ S from hs)
    --> more : s + 1 < S
    · rw [← inside _ more j (by omega), (ends _ j (by omega)).1]
    --> last : s + 1 = S
    · rw [last, eL, if_neg (by omega), start, top j (by omega), if_neg (by omega)]
  have res : ∀ i < R, ∀ n, Res p s (lo s) i n = Sten p (E1 p + E2 p) (fun m n => hi p m n + L m n) (s * R + i) n := fun i lt n => by
    --> i : ℕ;  lt : i < R;  n : ℕ
    --> ⊢ Res p s (lo s) i n = Sten p (E1 p + E2 p) (fun m n => hi p m n + L m n) (s * R + i) n
    simp only [Sten, agree i lt 1 (by omega), agree i lt 2 (by omega), agree i lt 3 (by omega), agree i lt 4 le_rfl,
      ← inside s hs i lt, Res]
    split_ifs with h
    --> h : 4 ≤ i ∧ n < width p (s * R + i)  ⊢ (long)
    · rw [steps s i h.1 lt]
      simp only [Step, if_pos h.2, advance, cut_eq, others, trimmed, hiRes_eq, Sten, rest]; ring
    --> h : ¬(4 ≤ i ∧ n < width p (s * R + i))  ⊢ (long)
    · simp only [cut_eq, others, trimmed, hiRes_eq, Sten, rest]; ring
  have lt := good s hs
  --> lt : strip p s < Lam
  rw [← final s, Final] at lt ⊢
  split_ifs at lt ⊢ with h
  --> h : ∑ i ∈ range R, wx p (s * R + i) * ∑ n ∈ range (span p s), wy n * Res p s (lo s) i n ^ 2 ≤ tolerance p s * unit p ∧ mass p s ≤ ∑ i ∈ range R, wx p (s * R + i) * ∑ n ∈ range (min (span p s) (reach p s)), wy n * (hi p (s * R + i + 2) n + lo s (i + 2) n) ^ 2
  --> lt : ∑ i ∈ range R, wx p (s * R + i) * ∑ n ∈ range (span p s), shortWy p (s * R + i) n * (lo s (i + 2) n * (hiRes p (s * R + i) n + Res p s (lo s) i n)) < Lam
  --> ⊢ … ∧ … ∧ ∑ i ∈ range R, wx p (s * R + i) * ∑ n ∈ range (span p s), shortWy p (s * R + i) n * (lo s (i + 2) n * (hiRes p (s * R + i) n + Res p s (lo s) i n)) = …
  · refine ⟨h.1.trans_eq' ?_, h.2.trans_eq ?_, ?_⟩ <;> refine sum_congr rfl fun i mem => ?_ <;>
      simp only [res i (mem_range.1 mem), agree i (mem_range.1 mem) 2 (by omega), shortWy, cut_eq, ite_self]
  --> h : ¬(∑ i ∈ range R, wx p (s * R + i) * ∑ n ∈ range (span p s), wy n * Res p s (lo s) i n ^ 2 ≤ tolerance p s * unit p ∧ mass p s ≤ ∑ i ∈ range R, wx p (s * R + i) * ∑ n ∈ range (min (span p s) (reach p s)), wy n * (hi p (s * R + i + 2) n + lo s (i + 2) n) ^ 2)
  --> lt : Lam < Lam  ⊢ … ∧ … ∧ Lam = …
  · exact absurd lt (lt_irrefl _)

lemma loEnergy_succ (p s : ℕ) : loEnergy p (s + 1) = loEnergy p s + strip p s := by
  rw [loEnergy, if_neg s.succ_ne_zero, Nat.add_sub_cancel]

lemma loEnergy_eq (p k : ℕ) : loEnergy p k = ∑ s ∈ range k, strip p s := by
  induction k with
  --> ⊢ loEnergy p 0 = ∑ s ∈ range 0, strip p s
  | zero => rw [loEnergy, if_pos rfl, sum_range_zero]
  --> ih : loEnergy p k = ∑ s ∈ range k, strip p s  ⊢ loEnergy p (k + 1) = ∑ s ∈ range (k + 1), strip p s
  | succ k ih => rw [loEnergy_succ, ih, sum_range_succ]

theorem lowest_energy (facts : Facts) {p : ℕ} (hp : p < 2) :
    Encloses ((-1) ^ p) ((E1 p + E2 p - down p) / Lam) ((E1 p + E2 p + up p) / Lam) := by
  obtain ⟨gap, ⟨hM, hN⟩, geometry, good, numbers, -⟩ := facts
  --> gap : ∀ p < 2, (psd (GN * GM) fun i k => gentry p i k + gvector p i * gvector p k) ∧ 0 ≤ glevel p GM 0 ∧ 0 ≤ glevel p 0 GN
  --> hM : HM ≤ S * R;  hN : HN + 4 ≤ NW
  --> geometry : ∀ p < 2, width p 0 = 0 ∧ width p 1 = 0 ∧ (∀ i < 4, width p (S * R + i) = 0) ∧ ∀ s < S, span p s ≤ NW ∧ ∀ i < R + 4, width p (s * R + i) + 4 ≤ span p s
  --> good : ∀ p < 2, ∀ s < S, loEnergy p (s + 1) - loEnergy p s < Lam
  --> numbers : ∀ p < 2, |hiEnergy p + loEnergy p S| ≤ n1 p ∧ 0 < gam p ∧ 0 ≤ down p ∧ n1 p < gam p * n0 p ∧ n2 p + gam p * n1 p ≤ down p * (gam p * n0 p - n1 p) ∧ n1 p < up p * n0 p
  obtain ⟨w0, w1, top, spans⟩ := geometry p hp
  --> w0 : width p 0 = 0;  w1 : width p 1 = 0;  top : ∀ i < 4, width p (S * R + i) = 0
  --> spans : ∀ s < S, span p s ≤ NW ∧ ∀ i < R + 4, width p (s * R + i) + 4 ≤ span p s
  obtain ⟨hQ, hγ, hd, hb, hdown, hup⟩ := numbers p hp
  --> hQ : |hiEnergy p + loEnergy p S| ≤ n1 p;  hγ : 0 < gam p;  hd : 0 ≤ down p;  hb : n1 p < gam p * n0 p
  --> hdown : n2 p + gam p * n1 p ≤ down p * (gam p * n0 p - n1 p);  hup : n1 p < up p * n0 p
  have second := second_energy hp (gap p hp).1 (gap p hp).2.1 (gap p hp).2.2
  --> second : Second ((-1) ^ p) (beta p)
  obtain ⟨L, L0, parts⟩ := glue p top fun s hs => by
    --> s : ℕ;  hs : s < S  ⊢ strip p s < Lam
    have := good p hp s hs
    --> this : loEnergy p (s + 1) - loEnergy p s < Lam
    rwa [loEnergy_succ, add_sub_cancel_left] at this
  --> L : ℕ → ℕ → ℝ;  L0 : ∀ (m n : ℕ), S * R ≤ m ∨ width p m ≤ n → L m n = 0
  --> parts : ∀ s < S, (Band p s (span p s) fun i n => Sten p (E1 p + E2 p) (fun m n => hi p m n + L m n) (s * R + i) n ^ 2) ≤ tolerance p s * unit p ∧ (mass p s ≤ Band p s (min (span p s) (reach p s)) fun i n => (hi p (s * R + i + 2) n + L (s * R + i + 2) n) ^ 2) ∧ strip p s = Band p s (span p s) fun i n => L (s * R + i + 2) n * (hiRes p (s * R + i) n + Sten p (E1 p + E2 p) (fun m n => hi p m n + L m n) (s * R + i) n)
  clear gap geometry good numbers
  have hR := R_large
  --> hR : 4 ≤ R
  have c0 : ∀ m n, S * R ≤ m ∨ width p m ≤ n → hi p m n + L m n = 0 := fun m n h => by
    --> m n : ℕ;  h : S * R ≤ m ∨ width p m ≤ n  ⊢ hi p m n + L m n = 0
    rw [L0 m n h, hi_zero (by omega), add_zero]
  have thin : ∀ s < S, ∀ i < R, ∀ k ≤ 4, width p (s * R + i + k) + 4 ≤ span p s := fun s hs i lt k le => by
    --> s : ℕ;  hs : s < S;  i : ℕ;  lt : i < R;  k : ℕ;  le : k ≤ 4
    --> ⊢ width p (s * R + i + k) + 4 ≤ span p s
    rw [add_assoc]; /-> ⊢ width p (s * R + (i + k)) + 4 ≤ span p s -/ exact (spans s hs).2 _ (by omega)
  have c1 : ∀ m n, S * R ≤ m ∨ NW ≤ n + 4 → hi p m n + L m n = 0 := fun m n h => c0 m n (by
    --> m n : ℕ;  h : S * R ≤ m ∨ NW ≤ n + 4  ⊢ S * R ≤ m ∨ width p m ≤ n
    refine (le_or_gt _ _).imp_right fun lt => ?_
    --> lt : m < S * R  ⊢ width p m ≤ n
    have hs : m / R < S := Nat.div_lt_of_lt_mul (by rwa [mul_comm])
    have h1 := thin _ hs _ (Nat.mod_lt m (by omega)) 0 (by omega)
    --> h1 : width p (m / R * R + m % R + 0) + 4 ≤ span p (m / R)
    have h2 := (spans _ hs).1
    --> h2 : span p (m / R) ≤ NW
    rw [add_zero, Nat.div_add_mod'] at h1; /-> h1 : width p m + 4 ≤ span p (m / R) -/ omega)
  have bands : ∀ f : ℕ → ℕ → ℝ, (∀ s < S, ∀ i < R, ∀ n, span p s ≤ n → f (s * R + i) n = 0) →
      Box p f = ∑ s ∈ range S, Band p s (span p s) fun i n => f (s * R + i) n := fun f h => by
    --> f : ℕ → ℕ → ℝ;  h : ∀ s < S, ∀ i < R, ∀ (n : ℕ), span p s ≤ n → f (s * R + i) n = 0
    --> ⊢ Box p f = ∑ s ∈ range S, Band p s (span p s) fun i n => f (s * R + i) n
    rw [Box, sum_blocks]
    --> ⊢ ∑ n ∈ range S, ∑ m ∈ range R, wx p (n * R + m) * ∑ n_1 ∈ range NW, wy n_1 * f (n * R + m) n_1 = …
    refine sum_congr rfl fun s hs => sum_congr rfl fun i lt => ?_
    --> s : ℕ;  hs : s ∈ range S;  i : ℕ;  lt : i ∈ range R
    --> ⊢ wx p (s * R + i) * ∑ n ∈ range NW, wy n * f (s * R + i) n = wx p (s * R + i) * ∑ n ∈ range (span p s), wy n * (fun i n => f (s * R + i) n) i n
    rw [mem_range] at hs lt
    --> hs : s < S;  lt : i < R
    rw [sum_shrink (spans s hs).1 fun n le => by rw [h s hs i lt n le, mul_zero]]
  obtain ⟨u, mem, par, hu⟩ := shape.exists_C T_pos p (S * R) NW (fun m n => hi p m n + L m n) (by
    --> ⊢ ∀ (m n : ℕ), m < 2 ∨ S * R + 2 ≤ m ∨ NW ≤ n → hi p m n + L m n = 0
    rintro m n (h | h)
    --> m n : ℕ;  h : m < 2
    · exact c0 m n (.inr (by interval_cases m <;> omega))
    --> m n : ℕ;  h : S * R + 2 ≤ m ∨ NW ≤ n
    · exact c1 m n (by omega))
  --> u : ↥V;  mem : u ∈ shape.Span;  par : Par ((-1) ^ p) u
  --> hu : ∀ (m n : ℕ), (shape.C T p m n) u = hi p m n + L m n
  have hr := C_H hp (E1 p + E2 p) u
  --> hr : ∀ (m n : ℕ), (shape.C T p (m + 2) n) (Lam • H u - (E1 p + E2 p) • u) = Sten p (E1 p + E2 p) (fun m n => (shape.C T p m n) u) m n
  simp only [hu] at hr
  --> hr : ∀ (m n : ℕ), … = Sten p (E1 p + E2 p) (fun m n => hi p m n + L m n) m n
  refine temple (n₀ := n0 p) (n₁ := n1 p) (n₂ := n2 p) second Lam_pos (shape.scale_pos p) par ?_ ?_ ?_ hγ hd hb hdown hup
  --> ⊢ n0 p ≤ shape.scale p * (ip u) u
  · rw [ip_Box hp mem par u (fun m n => (hi p (m + 2) n + L (m + 2) n) ^ 2) (fun m n => by rw [hu, pow_two])
      fun m n h => by rw [c1 _ _ (by omega), zero_pow two_ne_zero],
      bands _ fun s hs i lt n le => by
        --> s : ℕ;  hs : s < S;  i : ℕ;  lt : i < R;  n : ℕ;  le : span p s ≤ n
        --> ⊢ (hi p (s * R + i + 2) n + L (s * R + i + 2) n) ^ 2 = 0
        have := thin s hs i lt 2 (by omega)
        --> this : width p (s * R + i + 2) + 4 ≤ span p s
        rw [c0 _ _ (by omega), zero_pow two_ne_zero]]
    --> ⊢ n0 p ≤ ∑ s ∈ range S, Band p s (span p s) fun i n => (hi p (s * R + i + 2) n + L (s * R + i + 2) n) ^ 2
    refine sum_le_sum fun s hs => (parts s (mem_range.1 hs)).2.1.trans (sum_le_sum fun i _ => ?_)
    --> s : ℕ;  hs : s ∈ range S;  i : ℕ;  x✝ : i ∈ range R
    --> ⊢ wx p (s * R + i) * ∑ n ∈ range (min (span p s) (reach p s)), wy n * (fun i n => …) i n ≤ wx p (s * R + i) * ∑ n ∈ range (span p s), wy n * (fun i n => (hi p (s * R + i + 2) n + L (s * R + i + 2) n) ^ 2) i n
    exact mul_le_mul_of_nonneg_left (sum_le_sum_of_subset_of_nonneg (range_mono (min_le_left _ _))
      fun n _ _ => mul_nonneg (wy_nonneg n) (sq_nonneg _)) (wx_nonneg _ _)
  --> ⊢ |shape.scale p * (ip u) (Lam • H u - (E1 p + E2 p) • u)| ≤ n1 p
  · rw [ip_Box hp mem par _ _ (fun m n => by rw [hu, hr]) fun m n h => by rw [c1 _ _ (by omega), zero_mul]]
    --> ⊢ |Box p fun m n => (hi p (m + 2) n + L (m + 2) n) * Sten p (E1 p + E2 p) (fun m n => hi p m n + L m n) m n| ≤ n1 p
    refine hQ.trans_eq' (congrArg _ ?_)
    --> ⊢ hiEnergy p + loEnergy p S = …
    have := bands (fun m n => L (m + 2) n * (hiRes p m n + Sten p (E1 p + E2 p) (fun m n => hi p m n + L m n) m n))
      fun s hs i lt n le => by
        --> s : ℕ;  hs : s < S;  i : ℕ;  lt : i < R;  n : ℕ;  le : span p s ≤ n
        --> ⊢ L (s * R + i + 2) n * (hiRes p (s * R + i) n + Sten p (E1 p + E2 p) (fun m n => hi p m n + L m n) (s * R + i) n) = 0
        have := thin s hs i lt 2 (by omega)
        --> this : width p (s * R + i + 2) + 4 ≤ span p s
        rw [L0 _ _ (by omega), zero_mul]
    --> this : (Box p fun m n => L (m + 2) n * (hiRes p m n + Sten p (E1 p + E2 p) (fun m n => hi p m n + L m n) m n)) = ∑ s ∈ range S, Band p s (span p s) fun i n => L (s * R + i + 2) n * (hiRes p (s * R + i) n + Sten p (E1 p + E2 p) (fun m n => hi p m n + L m n) (s * R + i) n)
    rw [hiEnergy_eq p hM (by omega), loEnergy_eq, sum_congr rfl fun s hs => (parts s (mem_range.1 hs)).2.2, ← this]
    -- `H` is symmetric, so the leading part's overlap with the residual is its own residual's overlap with `u`.
    --> ⊢ ((Box p fun m n => hi p (m + 2) n * hiRes p m n) + Box p fun m n => L (m + 2) n * (hiRes p m n + …)) = Box p fun m n => (hi p (m + 2) n + L (m + 2) n) * Sten p (E1 p + E2 p) (fun m n => hi p m n + L m n) m n
    obtain ⟨v, mem', par', hv⟩ := shape.exists_C T_pos p (S * R) NW (hi p) (by
      --> ⊢ ∀ (m n : ℕ), m < 2 ∨ S * R + 2 ≤ m ∨ NW ≤ n → hi p m n = 0
      rintro m n (h | h)
      --> m n : ℕ;  h : m < 2
      · exact hi_zero (by interval_cases m <;> omega)
      --> m n : ℕ;  h : S * R + 2 ≤ m ∨ NW ≤ n
      · exact hi_zero (by omega))
    --> v : ↥V;  mem' : v ∈ shape.Span;  par' : Par ((-1) ^ p) v
    --> hv : ∀ (m n : ℕ), (shape.C T p m n) v = hi p m n
    have hr' := C_H hp (E1 p + E2 p) v
    --> hr' : ∀ (m n : ℕ), (shape.C T p (m + 2) n) (Lam • H v - (E1 p + E2 p) • v) = Sten p (E1 p + E2 p) (fun m n => (shape.C T p m n) v) m n
    simp only [hv, ← hiRes_eq] at hr'
    --> hr' : ∀ (m n : ℕ), (shape.C T p (m + 2) n) (Lam • H v - (E1 p + E2 p) • v) = hiRes p m n
    have b1 := ip_Box hp mem' par' (Lam • H u - (E1 p + E2 p) • u) _ (fun m n => by rw [hv, hr])
      fun m n h => by rw [hi_zero (by omega), zero_mul]
    --> b1 : shape.scale p * (ip v) (Lam • H u - (E1 p + E2 p) • u) = Box p fun m n => hi p (m + 2) n * Sten p (E1 p + E2 p) (fun m n => hi p m n + L m n) m n
    have b2 := ip_Box hp mem par (Lam • H v - (E1 p + E2 p) • v) _ (fun m n => by rw [hu, hr'])
      fun m n h => by rw [c1 _ _ (by omega), zero_mul]
    --> b2 : shape.scale p * (ip u) (Lam • H v - (E1 p + E2 p) • v) = Box p fun m n => (hi p (m + 2) n + L (m + 2) n) * hiRes p m n
    simp only [map_sub, map_smul] at b1 b2
    --> b1 : shape.scale p * (Lam • (ip v) (H u) - (E1 p + E2 p) • (ip v) u) = …
    --> b2 : shape.scale p * (Lam • (ip u) (H v) - (E1 p + E2 p) • (ip u) v) = …
    rw [ip_H, ip_comm _ v, ip_comm u v, b1] at b2
    --> b2 : (Box p fun m n => hi p (m + 2) n * Sten p (E1 p + E2 p) (fun m n => hi p m n + L m n) m n) = …
    refine add_right_cancel ((congrArg₂ (· + ·) rfl b2.symm).trans ?_)
    --> ⊢ (… + Box p fun m n => hi p (m + 2) n * …) = (Box p fun m n => (hi p (m + 2) n + L (m + 2) n) * Sten p (E1 p + E2 p) (fun m n => hi p m n + L m n) m n) + Box p fun m n => (hi p (m + 2) n + L (m + 2) n) * hiRes p m n
    simp only [Box_add]
    --> ⊢ (Box p fun m n => hi p (m + 2) n * hiRes p m n + … + …) = Box p fun m n => … + …
    exact congrArg (Box p) (funext₂ fun m n => by ring)
  --> ⊢ shape.scale p * (ip (Lam • H u - (E1 p + E2 p) • u)) (Lam • H u - (E1 p + E2 p) • u) ≤ n2 p
  · rw [ip_Box hp (sub_mem (Submodule.smul_mem _ _ (shape.H_mem mem)) (Submodule.smul_mem _ _ mem)) ((par.ham.smul _).sub (par.smul _)) _ _ (fun m n => by rw [hr, ← pow_two])
      fun m n h => by rw [Sten_zero fun i k _ _ => c1 _ _ (by omega), zero_pow two_ne_zero],
      bands _ fun s hs i lt n le => by
        --> s : ℕ;  hs : s < S;  i : ℕ;  lt : i < R;  n : ℕ;  le : span p s ≤ n
        --> ⊢ Sten p (E1 p + E2 p) (fun m n => hi p m n + L m n) (s * R + i) n ^ 2 = 0
        rw [Sten_zero fun j k hj _ => c0 _ _ (by have := thin s hs i lt j hj; omega), zero_pow two_ne_zero]]
    --> ⊢ (∑ s ∈ range S, Band p s (span p s) fun i n => Sten p (E1 p + E2 p) (fun m n => hi p m n + L m n) (s * R + i) n ^ 2) ≤ n2 p
    exact sum_le_sum fun s hs => (parts s (mem_range.1 hs)).1

end Well
end

set_option exponentiation.threshold 100000

theorem main : Facts → Claim (0.00071199461003293847873426433147743841578479763970475337623346146751148213410514654094255182520802421010736053159404238919920169088219803375907599564690547279411320174650001532801391492783152347991314666515632072649412836719209418728104755408393974845876869279653307965711259700990968949680707778389811602336469095279939364256209266880627347019056053644276901396761714091617721642211701572670607678565233586593836787239037396140802746857113758554296884675898523929828479581466405767809294857592813714802506155225234617444857290931040759102659567633559167571699123601077303273751934032020594272529835042080375498872146332356226630457684142589746881209232723187291182117067611809006983871954872094491605511427951399557893342552650546541700794390230060017205802693904508179960080564605445415151795981032578302334222141527727990739709604817420034823424139394180536488355624274062368647464125557515110503200786528561433839965147693243640777603813978981156789892765341452437455529173806305936338613597665457430127376208094053342179960765987545279946785620066191658380964090055325699064876518493183452905109497263375323812826797239172813361992788034890994458343533022263862362636689391739963809969618279388571447269769083960573449976190846930023249746862447983726651650951418141487717086143711693722229434045018401250303617831128442848307074810076180494081680522165198660798445675671856536204695380052522390409640488864993771173611637374722371570160584944343424228877209614107485760647554443208644043727734274253356854460000431681000646306684450979963275453727616576576806887708823582467552164588390779063514936934233403701294513245605196649815070287086015909173059403412967183188565351115679741540178334668649057339988273246016166509635040579621635778738828195958277368487808726577111835968715252489988793306588470534624308072879924543232047101949434346676845994722285244890007339143245993671270158959778236707487110859400593664110104304764706800519493124110348916381387161109260750545522499170990382724121372856610498244067656568513573014164107081356035511674965952784446725679001982387948678788157537384352128946177851501239240811904866112534384812799188555938552251743284986403216003955158998356494180767281133442751171796467901455090788917781812147431147404524295999182779077994764275182247027386974116081080531601464269630597834442371545953130967198379436502024241370254939966630070940820395851866792113718465369787732535930776356210374162000595413432419818155236625752580826355933914570350400820377639282859633282057734542670748621832576465078548134100388112373320697375041361988063365348220767811942234127602445492415370211529280957495400152260422117153664077890257811514513827092330302300314253629442901178258023299488423708814599580725626099625798674364425588724161525096231655286165870216622966687444758263093196085618814310470095834990403498807123512818281531901086330564944956942340061723504231896955481809373894834335614547525945307038221484716479697508003683681987710538255644262163564602107663498704377550823359941938170829283533618689734940298771404192799872978430920411951563000881747458157317629318680867370623025057539303741591423238049515183876185955952836720318184871364753041276420912111396588540907370534493191936317717488660387923346056471718987620214761957456027863300873446240381524783419687669702785927616167719398626788231800468712739533169608404065546754895606296921043284528142399186726107909295520566426756364840972238799604026745978155674899214958150868331338546718363897861704986442469781040124940452169917500516484152924897813130990922136957861196212724768852270373148028606531003208671570930498258889627598464112758980943211869360161881471925942660229586703615195031417129517449105298608678816731398025189977572781440672735597295026418112687548709477546047702440171073831268918045069396695067788942862283433513748514522379414045727307667027899960303270566472853991326660593326187435633958715220320559362508108238059930508828037192711938980241102229922732735256740843917665469329941636086418273191439487632041857195176495040455298372558840884496008452478916499718277967136700294311317117705464603920821893453110645263762287908428959236338254389973917516111513463169041482953645140234241859713536829995866921125314376118322523829093275878814292796062897775012031333995765647442513700167002049088930092594511515279194358867965238391355949569099240304455472488573584745060640613679706990954335932623360036704266115779902036265263080775201170919943449772311295008518032501993673095203223460377693451402030848842931777217441423113305121864871501686272777194474008443300043354129426962863013118504775946915874521587163628998225204844322174821165562612610208083231354701469043529466743177152040178068385957753932723525972452947534185366867313353428758234540229397108980120151244828846495337093240916675403957995217693915066679478100216660966123643724583702581380017168505484721140694827761612292722929938856302977147657310710621531228795991045467405625495730411044153171645677044259646066586288367324106169012577909489513396466373249034959509438851902215276641132720774747726376975529993609649820650216662250808743412612506553372029422905187611574046212423881709328336922571269596186278729423553576380790734696166750591328393268429022143671338491209529529761684118540896366274749075044139148346811188170487755989310686938738474033803215946835042291596541568668956660683789872156809798377604313392906420810703423783576021433782858558846636130908295493517388600892986907361319227525599955280756287901887670879420479827211755049051297210565009977370230658443027322512336829019513836302262673025000968220287052266424833221018322481669973504279879165177789778357696164380277954626537819306842896242277424919425641747336447222492971048702568783556431040157529266520671077417405865735042982356677773738451894663955364361755664797681301906896381854362526948240916836123366417139824854060241791128852617919388052952586442386481744660975256827164876979707620068525153425381244749677139153175274554568752355399197378133427885005698344526795689384886494269418930227978912872715006131638277383188452824560325111250959982393745526956049213539398605636964993934259975641243464809709016309677488637423347949452326160961199274243101049341320443765954798174826779931880607734179734396852960961597947425326961335278111844634776461725294697375844493766842330969375045899315621273295348571382190828221469496607405905489645262281004789878) ∧ ¬Claim (0.00071199461003293847873426433147743841578479763970475337623346146751148213410514654094255182520802421010736053159404238919920169088219803375907599564690547279411320174650001532801391492783152347991314666515632072649412836719209418728104755408393974845876869279653307965711259700990968949680707778389811602336469095279939364256209266880627347019056053644276901396761714091617721642211701572670607678565233586593836787239037396140802746857113758554296884675898523929828479581466405767809294857592813714802506155225234617444857290931040759102659567633559167571699123601077303273751934032020594272529835042080375498872146332356226630457684142589746881209232723187291182117067611809006983871954872094491605511427951399557893342552650546541700794390230060017205802693904508179960080564605445415151795981032578302334222141527727990739709604817420034823424139394180536488355624274062368647464125557515110503200786528561433839965147693243640777603813978981156789892765341452437455529173806305936338613597665457430127376208094053342179960765987545279946785620066191658380964090055325699064876518493183452905109497263375323812826797239172813361992788034890994458343533022263862362636689391739963809969618279388571447269769083960573449976190846930023249746862447983726651650951418141487717086143711693722229434045018401250303617831128442848307074810076180494081680522165198660798445675671856536204695380052522390409640488864993771173611637374722371570160584944343424228877209614107485760647554443208644043727734274253356854460000431681000646306684450979963275453727616576576806887708823582467552164588390779063514936934233403701294513245605196649815070287086015909173059403412967183188565351115679741540178334668649057339988273246016166509635040579621635778738828195958277368487808726577111835968715252489988793306588470534624308072879924543232047101949434346676845994722285244890007339143245993671270158959778236707487110859400593664110104304764706800519493124110348916381387161109260750545522499170990382724121372856610498244067656568513573014164107081356035511674965952784446725679001982387948678788157537384352128946177851501239240811904866112534384812799188555938552251743284986403216003955158998356494180767281133442751171796467901455090788917781812147431147404524295999182779077994764275182247027386974116081080531601464269630597834442371545953130967198379436502024241370254939966630070940820395851866792113718465369787732535930776356210374162000595413432419818155236625752580826355933914570350400820377639282859633282057734542670748621832576465078548134100388112373320697375041361988063365348220767811942234127602445492415370211529280957495400152260422117153664077890257811514513827092330302300314253629442901178258023299488423708814599580725626099625798674364425588724161525096231655286165870216622966687444758263093196085618814310470095834990403498807123512818281531901086330564944956942340061723504231896955481809373894834335614547525945307038221484716479697508003683681987710538255644262163564602107663498704377550823359941938170829283533618689734940298771404192799872978430920411951563000881747458157317629318680867370623025057539303741591423238049515183876185955952836720318184871364753041276420912111396588540907370534493191936317717488660387923346056471718987620214761957456027863300873446240381524783419687669702785927616167719398626788231800468712739533169608404065546754895606296921043284528142399186726107909295520566426756364840972238799604026745978155674899214958150868331338546718363897861704986442469781040124940452169917500516484152924897813130990922136957861196212724768852270373148028606531003208671570930498258889627598464112758980943211869360161881471925942660229586703615195031417129517449105298608678816731398025189977572781440672735597295026418112687548709477546047702440171073831268918045069396695067788942862283433513748514522379414045727307667027899960303270566472853991326660593326187435633958715220320559362508108238059930508828037192711938980241102229922732735256740843917665469329941636086418273191439487632041857195176495040455298372558840884496008452478916499718277967136700294311317117705464603920821893453110645263762287908428959236338254389973917516111513463169041482953645140234241859713536829995866921125314376118322523829093275878814292796062897775012031333995765647442513700167002049088930092594511515279194358867965238391355949569099240304455472488573584745060640613679706990954335932623360036704266115779902036265263080775201170919943449772311295008518032501993673095203223460377693451402030848842931777217441423113305121864871501686272777194474008443300043354129426962863013118504775946915874521587163628998225204844322174821165562612610208083231354701469043529466743177152040178068385957753932723525972452947534185366867313353428758234540229397108980120151244828846495337093240916675403957995217693915066679478100216660966123643724583702581380017168505484721140694827761612292722929938856302977147657310710621531228795991045467405625495730411044153171645677044259646066586288367324106169012577909489513396466373249034959509438851902215276641132720774747726376975529993609649820650216662250808743412612506553372029422905187611574046212423881709328336922571269596186278729423553576380790734696166750591328393268429022143671338491209529529761684118540896366274749075044139148346811188170487755989310686938738474033803215946835042291596541568668956660683789872156809798377604313392906420810703423783576021433782858558846636130908295493517388600892986907361319227525599955280756287901887670879420479827211755049051297210565009977370230658443027322512336829019513836302262673025000968220287052266424833221018322481669973504279879165177789778357696164380277954626537819306842896242277424919425641747336447222492971048702568783556431040157529266520671077417405865735042982356677773738451894663955364361755664797681301906896381854362526948240916836123366417139824854060241791128852617919388052952586442386481744660975256827164876979707620068525153425381244749677139153175274554568752355399197378133427885005698344526795689384886494269418930227978912872715006131638277383188452824560325111250959982393745526956049213539398605636964993934259975641243464809709016309677488637423347949452326160961199274243101049341320443765954798174826779931880607734179734396852960961597947425326961335278111844634776461725294697375844493766842330969375045899315621273295348571382190828221469496607405905489645262281004896930) := by
  intro facts
  --> facts : Facts
  have even := Well.lowest_energy facts Nat.zero_lt_two
  --> even : Well.Encloses ((-1) ^ 0) ((Numerics.E1 0 + Numerics.E2 0 - Numerics.down 0) / Numerics.Lam) ((Numerics.E1 0 + Numerics.E2 0 + Numerics.up 0) / Numerics.Lam)
  have odd := Well.lowest_energy facts Nat.one_lt_two
  --> odd : Well.Encloses ((-1) ^ 1) ((Numerics.E1 1 + Numerics.E2 1 - Numerics.down 1) / Numerics.Lam) ((Numerics.E1 1 + Numerics.E2 1 + Numerics.up 1) / Numerics.Lam)
  rw [pow_zero] at even
  --> even : Well.Encloses 1 … …
  rw [pow_one] at odd
  --> odd : Well.Encloses (-1) … …
  refine Well.claims even odd ?_ ?_ ?_ <;>
    simp only [Numerics.E1, Numerics.E2, Numerics.up, Numerics.down, Numerics.unit, Numerics.depth, Numerics.Lam,
      one_ne_zero, ↓reduceIte] <;> norm_num1
```
